# CH₄²⁺: determinant weight: bounds proved in Lean

## Problem

I want rigorous lower and upper bounds on the weight of the leading determinant in the lowest state of the cluster CH₄²⁺ with one C–H bond stretched to about 1.8 times its length, among the states with 4 of the 8 spins up. That is the largest squared overlap with a normalised Slater determinant of real orbitals, each with spin up or spin down, where the two spins may have different orbitals. The Hamiltonian is the nonrelativistic Coulomb one, with fixed point nuclei, whose positions the Lean file below gives in bohr. If the lowest level is degenerate, I want the least value over its real wave functions.

## Result

The exact value is between 0.0 and 0.999999999999995981.

## The claim in Lean 4

```lean
import Mathlib

open MeasureTheory

abbrev Space := EuclideanSpace ℝ (Fin 3)

/-- `N` quantum particles: their masses, their potential energy, and a condition on their wave function. -/
structure Particles (N : ℕ) where
  mass : Fin N → ℝ
  potential : (Fin N → Space) → ℝ
  Allowed : ((Fin N → Space) → ℝ) → Prop

def Particles.IsState {N : ℕ} (S : Particles N) (ψ : (Fin N → Space) → ℝ) : Prop :=
  ContDiff ℝ (⊤ : ℕ∞) ψ ∧ HasCompactSupport ψ ∧ S.Allowed ψ ∧ ∫ x, ψ x ^ 2 = 1

noncomputable def kinetic {N : ℕ} (mass : Fin N → ℝ) (ψ : (Fin N → Space) → ℝ)
    (x : Fin N → Space) : ℝ :=
  ∑ i, ∑ k, fderiv ℝ ψ x (Pi.single i (EuclideanSpace.single k 1)) ^ 2 / (2 * mass i)

noncomputable def Particles.energy {N : ℕ} (S : Particles N) (ψ : (Fin N → Space) → ℝ) : ℝ :=
  ∫ x, (kinetic S.mass ψ x + S.potential x * ψ x ^ 2)

noncomputable def Particles.groundEnergy {N : ℕ} (S : Particles N) : ℝ :=
  sInf (S.energy '' {ψ | S.IsState ψ})

/-- The Pauli principle for electrons, of which the first `up` have spin up and the rest spin down. -/
def Pauli {N : ℕ} (up : ℕ) (ψ : (Fin N → Space) → ℝ) : Prop :=
  ∀ i j : Fin N, i ≠ j → (i.val < up ↔ j.val < up) → ∀ x, ψ (x ∘ Equiv.swap i j) = -ψ x

/-- The Coulomb energy of electrons at `x`, among nuclei given as (charge, position). -/
noncomputable def coulomb {N : ℕ} (nuclei : List (ℝ × Space)) (x : Fin N → Space) : ℝ :=
  ∑ i, ((∑ j ∈ Finset.Iio i, 1 / ‖x i - x j‖) - (nuclei.map fun n => n.1 / ‖x i - n.2‖).sum)

/-- The Coulomb repulsion of the nuclei, with each pair counted once. -/
noncomputable def nuclearRepulsion : List (ℝ × Space) → ℝ
  | [] => 0
  | n :: rest => (rest.map fun m => n.1 * m.1 / ‖n.2 - m.2‖).sum + nuclearRepulsion rest

/-- `N` electrons, `up` of them with spin up, among fixed nuclei. -/
noncomputable def molecule (N up : ℕ) (nuclei : List (ℝ × Space)) : Particles N where
  mass _ := 1
  potential x := coulomb nuclei x + nuclearRepulsion nuclei
  Allowed := Pauli up

/-- The same particles, with a further condition on their wave function. -/
def Particles.restrict {N : ℕ} (S : Particles N) (P : ((Fin N → Space) → ℝ) → Prop) : Particles N :=
  { S with Allowed := fun ψ => S.Allowed ψ ∧ P ψ }

/-- The same particles, with `V` added to their potential energy. -/
def Particles.perturb {N : ℕ} (S : Particles N) (V : (Fin N → Space) → ℝ) : Particles N :=
  { S with potential := fun x => S.potential x + V x }

/-- The energy levels, by the min-max principle. They are counted from 0, with multiplicity. -/
noncomputable def Particles.level {N : ℕ} (S : Particles N) (k : ℕ) : ℝ :=
  sInf {E | ∃ ψ : Fin (k + 1) → (Fin N → Space) → ℝ, ∀ c : Fin (k + 1) → ℝ, ∑ a, c a ^ 2 = 1 →
    S.IsState (∑ a, c a • ψ a) ∧ S.energy (∑ a, c a • ψ a) ≤ E}

noncomputable def mean {N : ℕ} (f ψ : (Fin N → Space) → ℝ) : ℝ :=
  ∫ x, f x * ψ x ^ 2

/-- The value of `A` in the ground state, or its least value if there are several: the lower limit of
`A ψ` as the energy of `ψ` tends to the lowest. -/
noncomputable def Particles.groundValue {N : ℕ} (S : Particles N) (A : ((Fin N → Space) → ℝ) → ℝ) : ℝ :=
  sSup {a | ∃ ε > 0, ∀ ψ, S.IsState ψ → S.energy ψ ≤ S.groundEnergy + ε → a ≤ A ψ}

/-- The Slater determinant in which the first `up` orbitals have spin up and the rest spin down. -/
noncomputable def determinant {N : ℕ} (up : ℕ) (φ : Fin N → Space → ℝ) (x : Fin N → Space) : ℝ :=
  Matrix.det (Matrix.of fun i j : Fin N => if (i.val < up ↔ j.val < up) then φ j (x i) else 0)

/-- The supremum of the squared overlap of `ψ` with a normalised Slater determinant. -/
noncomputable def determinantWeight {N : ℕ} (up : ℕ) (ψ : (Fin N → Space) → ℝ) : ℝ :=
  sSup {w | ∃ φ : Fin N → Space → ℝ, (∀ j, MemLp (φ j) 2) ∧ (∫ x, determinant up φ x ^ 2) = 1 ∧
    w = (∫ x, determinant up φ x * ψ x) ^ 2}

noncomputable def nuclei : List (ℝ × Space) :=
  [(6, !₂[0, 0, 0.179]), (1, !₂[0, 2.242, 0.179]), (1, !₂[0, 0, 2.421]),
   (1, !₂[0, 0, -3.855]), (1, !₂[0, -2.242, 0.179])]

noncomputable def quantity : ℝ :=
  (molecule 8 4 nuclei).groundValue (determinantWeight 4)

def Claim (bound : ℝ) : Prop :=
  bound ≤ quantity
```

## Numerical facts

These assertions were checked in ball arithmetic. The proof assumes them, as the proposition `Facts` about exact real numbers, with their definitions in the namespace `Numerics`. A body of `...` stands for an array in the certificate.

```python
# Left out here: 65 repetitive lines, which define qm_gauss_derivative, qm_gauss_coefficient, qm_boys_down, qm_hermite_coulomb, qm_expansion, qm_product, qm_overlap, qm_slopes, qm_triple, ex, ce, co.

def nZ(a: Nat) -> Real:
    return real(6) if a == 0 else real(1)
def nX(a: Nat, k: Nat) -> Real:
    return real(0) if k == 0 else (real(2.242) if a == 1 else real(-2.242) if a == 4 else real(0)) if k == 1 else (real(2.421) if a == 2 else real(-3.855) if a == 3 else real(0.179))
def so(p: Nat, q: Nat, k: Nat) -> Real:
    return qm_overlap(ex(p), ce(p, k), 0, ex(q), ce(q, k), 0)
@table(27, 27)
def tS(p: Nat, q: Nat) -> Real:
    return prod(so(p, q, k) for k in range(3))
@table(27, 27, 3)
def tK(p: Nat, q: Nat, k: Nat) -> Real:
    return qm_product(ex(p), ce(p, k), 0, ex(q), ce(q, k), 0, 0)
@table(27, 27, 3)
def tC(p: Nat, q: Nat, k: Nat) -> Real:
    return (ex(p) * ce(p, k) + ex(q) * ce(q, k)) / (ex(p) + ex(q))
def hs(p: Nat, q: Nat, x: Real) -> Real:
    return tK(p, q, 0) * (tK(p, q, 1) * (tK(p, q, 2) * x))
def tV(p: Nat, q: Nat, a: Nat) -> Real:
    return 2 * pi / (ex(p) + ex(q)) * hs(p, q, qm_hermite_coulomb(ex(p) + ex(q), 0, 0, 0, tC(p, q, 0) - nX(a, 0), tC(p, q, 1) - nX(a, 1), tC(p, q, 2) - nX(a, 2)))
def tT(p: Nat, q: Nat, k: Nat) -> Real:
    return prod(qm_slopes(ex(p), ce(p, j), 0, ex(q), ce(q, j), 0) if j == k else so(p, q, j) for j in range(3))
def tH(p: Nat, q: Nat) -> Real:
    return sum(tT(p, q, k) for k in range(3)) / 2 - sum(nZ(a) * tV(p, q, a) for a in range(5))
def tG(p: Nat, q: Nat, r: Nat, s: Nat) -> Real:
    a = ex(p) + ex(q)
    b = ex(r) + ex(s)
    return 2 * pi ** 2 * sqrt(pi / (a + b)) / (a * b) * hs(p, q, hs(r, s, qm_hermite_coulomb(a * b / (a + b), 0, 0, 0, tC(p, q, 0) - tC(r, s, 0), tC(p, q, 1) - tC(r, s, 1), tC(p, q, 2) - tC(r, s, 2))))
@table(4, 4)
def tW(i: Nat, j: Nat) -> Real:
    return sum(co(j, p) * sum(tS(p, q) * co(i, q) for q in range(27)) for p in range(27)) - sum(tW(k, j) * tW(k, i) / tW(k, k) for k in range(i))
@table(4, 27)
def tU(i: Nat, p: Nat) -> Real:
    return (co(i, p) - sum(tW(k, i) / sqrt(tW(k, k)) * tU(k, p) for k in range(i))) / sqrt(tW(i, i))
@table(27, 27)
def tP(p: Nat, q: Nat) -> Real:
    return sum(tU(i, p) * tU(i, q) for i in range(4))
assert all(0 < ex(p) for p in range(27))
assert all(0 < tW(i, i) for i in range(4))
assert sum((tP(p, q) + tP(p, q)) * tH(p, q) for p in range(27) for q in range(27)) + sum(((tP(p, q) + tP(p, q)) * (tP(r, s) + tP(r, s)) - tP(p, s) * tP(q, r) - tP(p, s) * tP(q, r)) * tG(p, q, r, s) for p in range(27) for q in range(27) for r in range(27) for s in range(27)) / 2 < -49.9
```

The certificate's arrays, by value or by size: ex: 27; ce: 27 × 3; co: 4 × 27.

## Proof

Comments that start with `-->` or `/->` are Lean's own output: what is new in the first goal and its hypotheses before the next tactic, apart from very long entries. In them, … is a subterm that hasn't changed since that goal or hypothesis was last shown.

```lean
-- Left out here: 1054 repetitive declarations (Config, unit, unitOf, …, ip).
section
noncomputable section
namespace CH
open QM Finset
section
variable {E : Type*} [MeasureSpace E] {f g h : E → ℝ} {c : ℝ}
def nr (f : E → ℝ) := √(∫ x, f x^2)
lemma nr0 (f : E → ℝ) : 0 ≤ nr f := Real.sqrt_nonneg _
lemma nr_sq (f : E → ℝ) : nr f^2 = ∫ x, f x^2 := Real.sq_sqrt (by positivity)
lemma ip_self (f : E → ℝ) : ip f f = nr f^2 := by rw [nr_sq]; /-> ⊢ ip f f = ∫ (x : E), f x ^ 2 -/ simp [ip, sq]
lemma ip_comm (f g : E → ℝ) : ip f g = ip g f := by simp [ip, mul_comm]
lemma cs' (hf : MemLp f 2) (hg : MemLp g 2) : |ip f g| ≤ nr f*nr g :=
  abs_le_of_sq_le_sq (by rw [mul_pow, nr_sq, nr_sq]; exact cauchy_schwarz hf hg) (mul_nonneg (nr0 _) (nr0 _))
lemma nr_le (hc : 0 ≤ c) (h : ∫ x, f x^2 ≤ c^2) : nr f ≤ c := Real.sqrt_le_iff.2 ⟨hc,h⟩
lemma nr_smul : nr (c • f) = |c| * nr f := by
  simp [nr, mul_pow, integral_const_mul, Real.sqrt_mul (sq_nonneg c), Real.sqrt_sq_eq_abs]
lemma nr_cm : nr (fun x => c*f x) = |c| * nr f := nr_smul
lemma ip_smul : ip (c • f) g = c*ip f g := by simp [ip, mul_assoc, integral_const_mul]
lemma ip_smul' : ip f (c • g) = c*ip f g := by rw [ip_comm, ip_smul, ip_comm]
variable [NormedAddCommGroup E] [NormedSpace ℝ E] [BorelSpace E] [FiniteDimensional ℝ E] [(volume : Measure E).IsAddHaarMeasure]
@[fun_prop] lemma d2_smul (hf : Decays₂ f) : Decays₂ (c • f) := by change Decays₂ fun x => c*f x; fun_prop
@[fun_prop] lemma d2_add (hf : Decays₂ f) (hg : Decays₂ g) : Decays₂ (f+g) := hf.add hg
lemma cs (f g : E → ℝ) (hf : Decays₂ f := by fun_prop) (hg : Decays₂ g := by fun_prop) : |ip f g| ≤ nr f*nr g := cs' hf.memLp hg.memLp
lemma ip_add (hf : Decays₂ f) (hg : Decays₂ g) (hh : Decays₂ h) : ip (f+g) h = ip f h+ip g h := by
  simp only [ip, Pi.add_apply, add_mul]; /-> ⊢ ∫ (x : E), f x * h x + g x * h x = (∫ (x : E), f x * h x) + ∫ (x : E), g x * h x -/ exact integral_add (by fun_prop) (by fun_prop)
lemma ip_add' (hf : Decays₂ f) (hg : Decays₂ g) (hh : Decays₂ h) : ip h (f+g) = ip h f+ip h g := by
  simp only [ip_comm h, ip_add hf hg hh]
lemma nr_add_sq (hf : Decays₂ f) (hg : Decays₂ g) : nr (f+g)^2 = nr f^2+2*ip f g+nr g^2 := by
  simp only [← ip_self]
  --> ⊢ ip (f + g) (f + g) = ip f f + 2 * ip f g + ip g g
  rw [ip_add (h:=f+g) hf hg (hf.add hg), ip_add' hf hg hf, ip_add' hf hg hg, ip_comm g f]; /-> ⊢ ip f f + ip f g + (ip f g + ip g g) = ip f f + 2 * ip f g + ip g g -/ ring
lemma nr_add (hf : Decays₂ f) (hg : Decays₂ g) : nr (fun x => f x+g x) ≤ nr f+nr g := by
  apply le_of_sq_le_sq _ (add_nonneg (nr0 _) (nr0 _))
  --> ⊢ (nr fun x => f x + g x) ^ 2 ≤ (nr f + nr g) ^ 2
  have := le_of_abs_le (cs f g)
  --> this : ip f g ≤ nr f * nr g
  exact (nr_add_sq hf hg).trans_le (by linarith)
lemma nr_sum {ι} (s : Finset ι) {f : ι → E → ℝ} (hf : ∀ i, Decays₂ (f i)) : nr (fun x => ∑ i ∈ s, f i x) ≤ ∑ i ∈ s, nr (f i) := by
  classical
  induction s using Finset.induction with
  --> ⊢ (nr fun x => ∑ i ∈ ∅, f i x) ≤ ∑ i ∈ ∅, nr (f i)
  | empty => simp [nr]
  --> a : ι;  h : a ∉ s;  ih : (nr fun x => ∑ i ∈ s, f i x) ≤ ∑ i ∈ s, nr (f i)
  --> ⊢ (nr fun x => ∑ i ∈ insert a s, f i x) ≤ ∑ i ∈ insert a s, nr (f i)
  | insert a s h ih => simp only [sum_insert h]; /-> ⊢ (nr fun x => f a x + ∑ i ∈ s, f i x) ≤ nr (f a) + ∑ i ∈ s, nr (f i) -/ grw [nr_add (hf a) (by fun_prop), ih]
lemma imono (h : ∀ x, f x ≤ g x) (hf : Integrable f := by fun_prop) (hg : Integrable g := by fun_prop) : ∫ x, f x ≤ ∫ x, g x := integral_mono hf hg h
lemma nr_le_int (hg : Integrable g) (hc : 0 ≤ c) (h : ∀ᵐ x, f x^2 ≤ c^2*g x) : nr f ≤ c*√(∫ x, g x) := by
  rw [← Real.sqrt_sq hc, ← Real.sqrt_mul (sq_nonneg _), ← integral_const_mul]
  --> ⊢ nr f ≤ √(∫ (a : E), c ^ 2 * g a)
  exact Real.sqrt_le_sqrt (integral_mono_of_nonneg (.of_forall fun x => sq_nonneg _) (hg.const_mul _) h)
lemma nr_mul (hg : Decays₂ g) (h : ∀ x, |f x| ≤ c) : nr (fun x => f x*g x) ≤ c*nr g :=
  nr_le_int hg.memLp.integrable_sq ((abs_nonneg _).trans (h 0)) (.of_forall fun x => by grw [mul_pow, ← sq_abs (f x), h x])
lemma pd_lin (hf : Test f) (hg : Test g) (v : E) : pd v (f+g) = pd v f+pd v g := by
  ext x; /-> x : E  ⊢ pd v (f + g) x = (pd v f + pd v g) x -/ exact pd_add (by fun_prop) (by fun_prop)
lemma pd_sm (hf : Test f) (v : E) : pd v (c • f) = c • pd v f := by
  ext x; /-> x : E  ⊢ pd v (c • f) x = (c • pd v f) x -/ simp [pd, fderiv_const_smul (hf.differentiable x)]
end
abbrev C := Config 4
abbrev P := C × C
instance : (volume : Measure P).IsAddHaarMeasure := Measure.prod.instIsAddHaarMeasure _ _
variable {u v w : C → ℝ} {ψ : P → ℝ} {c : ℝ}
def tp (u v : C → ℝ) (p : P) := u p.1*v p.2
def tr (ψ : P → ℝ) (p : P) := ψ p.swap
@[fun_prop] lemma test_tp (hu : Test u) (hv : Test v) : Test (tp u v) :=
  ⟨(hu.smooth.comp contDiff_fst).mul (hv.smooth.comp contDiff_snd), .intro (IsCompact.prod hu.compact hv.compact) fun p hp => by
    --> ⊢ tp u v p = 0
    rcases not_and_or.1 hp with h|h <;> simp [tp, image_eq_zero_of_notMem_tsupport h]⟩
@[fun_prop] lemma test_tr (h : Test ψ) : Test (tr ψ) :=
  ⟨h.smooth.comp (contDiff_snd.prodMk contDiff_fst), h.compact.comp_homeomorph (Homeomorph.prodComm C C)⟩
lemma int_tp (u v : C → ℝ) : ∫ p : P, u p.1*v p.2 = (∫ x, u x)*∫ x, v x := integral_prod_mul u v
lemma int_sw (f : P → ℝ) : ∫ p : P, f p.swap = ∫ p, f p := integral_prod_swap f
lemma nr_tp (u v) : nr (tp u v) = nr u*nr v := by
  simp only [nr, tp, mul_pow]; /-> ⊢ √(∫ (x : P), u x.1 ^ 2 * v x.2 ^ 2) = √(∫ (x : C), u x ^ 2) * √(∫ (x : C), v x ^ 2) -/ rw [int_tp (u ·^2) (v ·^2), Real.sqrt_mul (by positivity)]
lemma ip_tp (u v a b) : ip (tp u v) (tp a b) = ip u a*ip v b := by
  simp only [ip]; rw [← int_tp]; congr 1; ext; simp only [tp]; /-> x✝ : P  ⊢ u x✝.1 * v x✝.2 * (a x✝.1 * b x✝.2) = u x✝.1 * a x✝.1 * (v x✝.2 * b x✝.2) -/ ring
lemma tr_tp (u v) : tr (tp u v) = tp v u := by ext; /-> x✝ : P  ⊢ tr (tp u v) x✝ = tp v u x✝ -/ simp [tr, tp, mul_comm]
lemma ip_tr (f g) : ip (tr f) (tr g) = ip f g := int_sw fun p => f p*g p
lemma nr_tr (f) : nr (tr f) = nr f := congrArg Real.sqrt (int_sw (f ·^2))
lemma mem_tp (hu : MemLp u 2) (hv : MemLp v 2) : MemLp (tp u v) 2 := by
  refine (memLp_two_iff_integrable_sq (hu.1.comp_fst.mul hv.1.comp_snd)).2 ?_
  --> ⊢ Integrable (fun x => ((fun z => u z.1) * fun z => v z.2) x ^ 2) (volume.prod volume)
  simpa [mul_pow] using hu.integrable_sq.mul_prod hv.integrable_sq
def M (ψ : P → ℝ) (v : C → ℝ) (x : C) := ∫ y, v y*ψ (x,y)
lemma slice_test (h : Test ψ) (x : C) : Test fun y => ψ (x,y) :=
  ⟨h.smooth.comp (by fun_prop), .intro (h.compact.image continuous_snd) fun y hy =>
    image_eq_zero_of_notMem_tsupport (f:=ψ) fun k => hy ⟨_,k,rfl⟩⟩
lemma M_deriv (hψ : Test ψ) (hf : Weight v) (z : C) : DifferentiableAt ℝ (M ψ v) z ∧ ∀ e, pd e (M ψ v) z = M (pd (e,0) ψ) v z := by
  let L := ContinuousLinearMap.inl ℝ C C
  have hi (z) : Integrable fun y => v y*ψ (z,y) := (hf.mul_rapid (slice_test hψ z).rapid).integrable
  let D (z y : C) := v y • fderiv ℝ ψ (z,y) ∘L L
  have hm : AEStronglyMeasurable (D z) := hf.aestronglyMeasurable.smul
    (((hψ.smooth.continuous_fderiv (by simp)).comp (by fun_prop)).clm_comp_const _).aestronglyMeasurable
  obtain ⟨m, hf⟩ := hf
  --> m : ℕ;  hf : Integrable (fun x => v x / (1 + ‖x‖) ^ m) volume
  obtain ⟨K, hC⟩ := hψ.trial.decay m
  --> K : ℝ;  hC : ∀ (x : P), (1 + ‖x‖) ^ m * |ψ x| ≤ K ∧ (1 + ‖x‖) ^ m * ‖fderiv ℝ ψ x‖ ≤ K
  have hb (y z) : ‖D z y‖ ≤ |v y / (1 + ‖y‖) ^ m| * (K * ‖L‖) := by
    grw [norm_smul, ContinuousLinearMap.opNorm_comp_le, ← (hC (z,y)).2, ← norm_snd_le (z,y)]
    --> ⊢ ‖v y‖ * (‖fderiv ℝ ψ (z, y)‖ * ‖L‖) ≤ |v y / (1 + ‖y‖) ^ m| * ((1 + ‖(z, y).2‖) ^ m * ‖fderiv ℝ ψ (z, y)‖ * ‖L‖)
    rw [abs_div, abs_of_pos (by positivity : 0 < (1 + ‖y‖) ^ m), Real.norm_eq_abs]
    --> ⊢ |v y| * (‖fderiv ℝ ψ (z, y)‖ * ‖L‖) ≤ |v y| / (1 + ‖y‖) ^ m * …
    exact le_of_eq (by field_simp)
  have h : HasFDerivAt (M ψ v) (∫ y, D z y) z :=
    hasFDerivAt_integral_of_dominated_of_fderiv_le Filter.univ_mem (.of_forall fun z => (hi z).1) (hi z) hm
      (.of_forall fun y z _ => hb y z) (hf.abs.mul_const _)
      (.of_forall fun y z _ => ((hψ.differentiable _).hasFDerivAt.comp z (hasFDerivAt_prodMk_left z y)).const_mul (v y))
  refine ⟨h.differentiableAt, fun e => ?_⟩
  --> e : C
  rw [pd, h.fderiv, ContinuousLinearMap.integral_apply ((hf.abs.mul_const _).mono' hm (.of_forall (hb · z)))]
  --> ⊢ ∫ (x : C), (D z x) e = M (pd (e, 0) ψ) v z
  simp [D, M, pd, L]
lemma pd_M (hψ : Test ψ) (hf : Weight v) (e) : pd e (M ψ v) = M (pd (e,0) ψ) v := funext fun z => (M_deriv hψ hf z).2 e
@[fun_prop] lemma test_M (hψ : Test ψ) (hf : Weight v) : Test (M ψ v) := by
  refine ⟨contDiff_infty.2 fun n => ?_, .intro (hψ.compact.image continuous_fst) fun x hx => ?_⟩
  --> n : ℕ  ⊢ ContDiff ℝ (↑n) (M ψ v)
  · induction n generalizing ψ with
    --> ⊢ ContDiff ℝ (↑0) (M ψ v)
    | zero => exact contDiff_zero.2 (Differentiable.continuous fun z => (M_deriv hψ hf z).1)
    | succ n ih =>
      --> ih : ∀ {ψ : P → ℝ}, Test ψ → ContDiff ℝ (↑n) (M ψ v)  ⊢ ContDiff ℝ (↑(n + 1)) (M ψ v)
      rw [Nat.cast_succ, contDiff_succ_iff_fderiv_apply]
      --> ⊢ Differentiable ℝ (M ψ v) ∧ (↑n = ⊤ → AnalyticOnNhd ℝ (M ψ v) Set.univ) ∧ ∀ (y : C), ContDiff ℝ ↑n fun x => (fderiv ℝ (M ψ v) x) y
      refine ⟨fun z => (M_deriv hψ hf z).1, by simp, fun e => ?_⟩
      --> e : C  ⊢ ContDiff ℝ ↑n fun x => (fderiv ℝ (M ψ v) x) e
      change ContDiff ℝ n (pd e _)
      --> ⊢ ContDiff ℝ (↑n) (pd e (M ψ v))
      rw [pd_M hψ hf]; /-> ⊢ ContDiff ℝ (↑n) (M (pd (e, 0) ψ) v) -/ exact ih (by fun_prop)
  --> x : C;  hx : x ∉ Prod.fst '' tsupport ψ  ⊢ M ψ v x = 0
  · have this (y) : ψ (x,y) = 0 := image_eq_zero_of_notMem_tsupport fun k => hx ⟨_,k,rfl⟩
    simp [M, this]
@[fun_prop] lemma decays₂_M (h : Test ψ) (k : Test v) : Decays₂ (M ψ v) := (test_M h k.weight).decays₂
@[fun_prop] lemma rapid_M (h : Test ψ) (k : Test v) : Rapid (M ψ v) := (test_M h k.weight).rapid
@[fun_prop] lemma weight_M (h : Test ψ) (k : Test v) : Weight (M ψ v) := (test_M h k.weight).weight
@[fun_prop] lemma decays₂_tp (h : Test u) (k : Test v) : Decays₂ (tp u v) := (test_tp h k).decays₂
@[fun_prop] lemma rapid_tp (h : Test u) (k : Test v) : Rapid (tp u v) := (test_tp h k).rapid
@[fun_prop] lemma weight_tp (h : Test u) (k : Test v) : Weight (tp u v) := (test_tp h k).weight
@[fun_prop] lemma decays₂_tr (h : Test ψ) : Decays₂ (tr ψ) := (test_tr h).decays₂
@[fun_prop] lemma rapid_tr (h : Test ψ) : Rapid (tr ψ) := (test_tr h).rapid
@[fun_prop] lemma weight_tr (h : Test ψ) : Weight (tr ψ) := (test_tr h).weight
lemma ip_M' (hψ : Test ψ) (hu : MemLp u 2) (hv : MemLp v 2) : ip u (M ψ v) = ip (tp u v) ψ := by
  refine Eq.trans ?_ (integral_prod _ ((mem_tp hu hv).integrable_mul (Decays₂.memLp (f:=ψ) (by fun_prop)))).symm
  --> ⊢ ip u (M ψ v) = ∫ (x : C) (y : C), (tp u v * ψ) (x, y)
  simp [ip, M, tp, mul_assoc, integral_const_mul]
lemma ip_M (hψ : Test ψ) (hu : Decays₂ u) (hv : Decays₂ v) : ip u (M ψ v) = ip (tp u v) ψ := ip_M' hψ hu.memLp hv.memLp
lemma M_symm (hψ : Test ψ) (hs : tr ψ = ψ) (hu : Test u) (hv : Test v) : ip u (M ψ v) = ip v (M ψ u) := by
  rw [ip_M, ip_M, ← ip_tr, tr_tp, hs] <;> fun_prop
lemma nr_M (hψ : Test ψ) (hv : Test v) : nr (M ψ v) ≤ nr ψ*nr v := by
  have := le_of_abs_le (cs (tp (M ψ v) v) ψ)
  --> this : ip (tp (M ψ v) v) ψ ≤ nr (tp (M ψ v) v) * nr ψ
  rw [← ip_M hψ (by fun_prop) (by fun_prop), ip_self, nr_tp] at this
  --> this : nr (M ψ v) ^ 2 ≤ nr (M ψ v) * nr v * nr ψ
  nlinarith [mul_nonneg (nr0 ψ) (nr0 v)]
lemma M_smul : M ψ (c • v) = c • M ψ v := by ext; /-> x✝ : C  ⊢ M ψ (c • v) x✝ = (c • M ψ v) x✝ -/ simp [M, mul_assoc, integral_const_mul]
lemma M_add (hψ : Test ψ) (hu : Test u) (hv : Test v) : M ψ (u+v) = M ψ u+M ψ v := by
  ext x; /-> x : C  ⊢ M ψ (u + v) x = (M ψ u + M ψ v) x -/ exact ip_add (by fun_prop) (by fun_prop) (slice_test hψ x).rapid.decays₂
lemma eig (hψ : Test ψ) (hs : tr ψ = ψ) (hn : nr ψ = 1) {c₀ δ : ℝ} (h0 : 1/2 ≤ c₀) (hδ : 0<δ)
    (hv : Test v) (h : c₀*nr v^2 < ip v (M ψ v)) : ∃ (c : ℝ) (u w : C → ℝ), c₀ ≤ c ∧ c ≤ 1 ∧ Test u ∧ Test w ∧ nr u ≤ 2 ∧ nr w ≤ δ ∧
    nr (M ψ u) = 1 ∧ M ψ (M ψ u) = c • M ψ u+M ψ w := by
  have b (u) (hu : Test u) : |ip u (M ψ u)| ≤ nr u^2 := by
    have := nr0 u
    --> this : 0 ≤ nr u
    grw [cs u (M ψ u), nr_M hψ hu, hn]; /-> ⊢ nr u * (1 * nr u) ≤ nr u ^ 2 -/ linarith
  let S := insert 0 {t | ∃ u, Test u ∧ nr u = 1 ∧ t = ip u (M ψ u)}
  have ne : S.Nonempty := ⟨0, .inl rfl⟩
  have b1 : ∀ t ∈ S, t ≤ 1 := by
    rintro t (rfl|⟨u,hu,n,rfl⟩); simp; /-> u : C → ℝ;  hu : Test u;  n : nr u = 1  ⊢ ip u (M ψ u) ≤ 1 -/ simpa [n] using le_of_abs_le (b u hu)
  have c1 := csSup_le ne b1
  --> c1 : sSup S ≤ 1
  have le (u) (hu : Test u) : ip u (M ψ u) ≤ sSup S*nr u^2 := by
    rcases (nr0 u).eq_or_lt with z|z
    --> z : 0 = nr u
    · simpa [← z] using le_of_abs_le (b u hu)
    --> z : 0 < nr u
    rw [← div_le_iff₀ (by positivity)]
    --> ⊢ ip u (M ψ u) / nr u ^ 2 ≤ sSup S
    refine le_csSup ⟨1,b1⟩ (.inr ⟨(nr u)⁻¹ • u, by fun_prop, ?_, ?_⟩)
    --> ⊢ nr ((nr u)⁻¹ • u) = 1
    · simp [nr_smul, abs_of_pos z, z.ne']
    --> ⊢ ip u (M ψ u) / nr u ^ 2 = ip ((nr u)⁻¹ • u) (M ψ ((nr u)⁻¹ • u))
    · rw [M_smul, ip_smul, ip_smul']; /-> ⊢ ip u (M ψ u) / nr u ^ 2 = (nr u)⁻¹ * ((nr u)⁻¹ * ip u (M ψ u)) -/ ring
  have c0 : c₀ < sSup S := lt_of_mul_lt_mul_right (h.trans_le (le v hv)) (sq_nonneg _)
  obtain ⟨t,ht,l⟩ := exists_lt_of_lt_csSup ne (max_lt c0 (sub_lt_self _ (by positivity : 0<δ^2/8)))
  --> t : ℝ;  ht : t ∈ S;  l : max c₀ (sSup S - δ ^ 2 / 8) < t
  generalize sSup S = c at *
  --> c : ℝ;  c1 : c ≤ 1;  le : ∀ (u : C → ℝ), Test u → ip u (M ψ u) ≤ c * nr u ^ 2;  c0 : c₀ < c
  --> l : max c₀ (c - δ ^ 2 / 8) < t
  obtain ⟨l1,l2⟩ := max_lt_iff.1 l
  --> l1 : c₀ < t;  l2 : c - δ ^ 2 / 8 < t
  rcases ht with rfl|⟨u,hu,n,rfl⟩
  --> l : max c₀ (c - δ ^ 2 / 8) < 0;  l1 : c₀ < 0;  l2 : c - δ ^ 2 / 8 < 0
  · linarith
  --> u : C → ℝ;  hu : Test u;  n : nr u = 1;  l : max c₀ (c - δ ^ 2 / 8) < ip u (M ψ u)
  --> l1 : c₀ < ip u (M ψ u);  l2 : c - δ ^ 2 / 8 < ip u (M ψ u)
  obtain ⟨w,e⟩ : ∃ w, w = M ψ u+(-c) • u := ⟨_,rfl⟩
  have hw : Test w := by rw [e]; /-> ⊢ Test (M ψ u + -c • u) -/ fun_prop
  have e' : M ψ u = c • u+w := by rw [e]; /-> ⊢ M ψ u = c • u + (M ψ u + -c • u) -/ module
  have w1 : nr w ≤ δ/2 := by
    have k := le (u+(1/2:ℝ) • w) (by fun_prop)
    --> k : ip (u + (1 / 2) • w) (M ψ (u + (1 / 2) • w)) ≤ c * nr (u + (1 / 2) • w) ^ 2
    rw [← ip_self, M_add hψ hu (by fun_prop), M_smul] at k
    --> k : ip (u + (1 / 2) • w) (M ψ u + (1 / 2) • M ψ w) ≤ c * ip (u + (1 / 2) • w) (u + (1 / 2) • w)
    simp (disch := fun_prop) only [ip_add, ip_add', ip_smul, ip_smul'] at k
    --> k : ip u (M ψ u) + 1 / 2 * ip w (M ψ u) + 1 / 2 * (ip u (M ψ w) + 1 / 2 * ip w (M ψ w)) ≤ c * (ip u u + 1 / 2 * ip w u + 1 / 2 * (ip u w + 1 / 2 * ip w w))
    have k2 : ip w (M ψ u) = c*ip w u+ip w w := by rw [e', ip_add', ip_smul'] <;> fun_prop
    simp only [M_symm hψ hs hu hw, k2, ip_self, n, ip_comm u w] at k
    --> k : ip u (M ψ u) + 1 / 2 * (c * ip w u + nr w ^ 2) + 1 / 2 * (c * ip w u + nr w ^ 2 + 1 / 2 * ip w (M ψ w)) ≤ c * (1 ^ 2 + 1 / 2 * ip w u + 1 / 2 * (ip w u + 1 / 2 * nr w ^ 2))
    apply le_of_sq_le_sq _ (by positivity)
    --> ⊢ nr w ^ 2 ≤ (δ / 2) ^ 2
    nlinarith [neg_le_of_abs_le (b w hw), mul_le_mul_of_nonneg_right c1 (sq_nonneg (nr w))]
  have m := le_of_abs_le (cs u (M ψ u))
  --> m : ip u (M ψ u) ≤ nr u * nr (M ψ u)
  rw [n] at m
  --> m : ip u (M ψ u) ≤ 1 * nr (M ψ u)
  have m0 : 0 < nr (M ψ u) := by linarith
  have m1 : |(nr (M ψ u))⁻¹| ≤ 2 := by rw [abs_of_pos (by positivity), inv_le_comm₀ m0 two_pos]; /-> ⊢ 2⁻¹ ≤ nr (M ψ u) -/ linarith
  refine ⟨c, (nr (M ψ u))⁻¹ • u, (nr (M ψ u))⁻¹ • w, c0.le, c1, by fun_prop, by fun_prop, ?_, ?_, ?_, ?_⟩
  --> ⊢ nr ((nr (M ψ u))⁻¹ • u) ≤ 2
  · rwa [nr_smul, n, mul_one]
  --> ⊢ nr ((nr (M ψ u))⁻¹ • w) ≤ δ
  · grw [nr_smul, w1, m1]; /-> ⊢ 2 * (δ / 2) ≤ δ -/ linarith
  --> ⊢ nr (M ψ ((nr (M ψ u))⁻¹ • u)) = 1
  · simp [M_smul, nr_smul, abs_of_pos m0, m0.ne']
  --> ⊢ M ψ (M ψ ((nr (M ψ u))⁻¹ • u)) = c • M ψ ((nr (M ψ u))⁻¹ • u) + M ψ ((nr (M ψ u))⁻¹ • w)
  · simp (disch := fun_prop) only [M_smul, e, M_add]; /-> ⊢ (nr (M ψ u))⁻¹ • M ψ (M ψ u) = c • (nr (M ψ u))⁻¹ • M ψ u + (nr (M ψ u))⁻¹ • (M ψ (M ψ u) + -c • M ψ u) -/ module
lemma pd_tp (hu : Test u) (hv : Test v) (e : C) : pd (e,0) (tp u v) = tp (pd e u) v := by
  ext p
  --> p : C × C  ⊢ pd (e, 0) (tp u v) p = tp (pd e u) v p
  apply pd_of_line ((test_tp hu hv).differentiable _)
  --> ⊢ HasDerivAt (fun t => tp u v (p + t • (e, 0))) (tp (pd e u) v p) 0
  simpa [tp, pd] using HasDerivAt.mul_const ((hu.differentiable p.1).hasFDerivAt.hasLineDerivAt e) (v p.2)
def W (p : P) : ℝ := ∑ i, ∑ j, 1/‖p.1 i-p.2 j‖
lemma W_sw (p : P) : W p.swap = W p := by rw [W, sum_comm]; /-> ⊢ ∑ y, ∑ x, 1 / ‖(Prod.swap p).1 x - (Prod.swap p).2 y‖ = W p -/ simp [W, norm_sub_rev]
def pj (u : C → ℝ) (j : Fin 4) := √(∫ x, gradSqOf j u x)
def G (u : C → ℝ) := ∑ j, pj u j
lemma pj0 (u j) : 0 ≤ pj u j := Real.sqrt_nonneg _
lemma G0 (u) : 0 ≤ G u := sum_nonneg fun _ _ => pj0 _ _
lemma pj_sq (u j) : pj u j^2 = ∫ x, gradSqOf j u x := Real.sq_sqrt (by unfold gradSqOf; /-> ⊢ 0 ≤ ∫ (x : Config 4), ∑ k, pd (unitOf j k) u x ^ 2 -/ positivity)
lemma grad_sum {N} {u : Config N → ℝ} (hu : Test u) (j) : ∫ x, gradSqOf j u x = ∑ k, nr (pd (unitOf j k) u)^2 := by
  simp only [nr_sq]; /-> ⊢ ∫ (x : Config N), gradSqOf j u x = ∑ x, ∫ (x_1 : Config N), pd (unitOf j x) u x_1 ^ 2 -/ exact integral_finsetSum _ (by intros; /-> i✝ : Fin 3;  a✝ : i✝ ∈ univ  ⊢ Integrable (fun x => pd (unitOf j i✝) u x ^ 2) volume -/ fun_prop)
end CH
end
end

-- Module Fld
section
noncomputable section
namespace CH
open QM Finset Real
variable {e : ℝ} {R x : Space}
def sA (e : ℝ) (R x : Space) := (√(‖x-R‖^2+e^2))⁻¹
lemma sA0 : 0 ≤ sA e R x := by unfold sA; positivity
lemma sA1 (he : 0<e) : (‖x-R‖*sA e R x)^2+(e*sA e R x)^2 = 1 := by
  simp only [mul_pow, sA, inv_pow]; rw [sq_sqrt (by positivity)]; /-> ⊢ ‖x - R‖ ^ 2 * (‖x - R‖ ^ 2 + e ^ 2)⁻¹ + e ^ 2 * (‖x - R‖ ^ 2 + e ^ 2)⁻¹ = 1 -/ field_simp
lemma sA_sm (he : 0<e) : ContDiff ℝ (⊤:ℕ∞) (sA e R) :=
  (ContDiff.sqrt (by fun_prop) fun x => by positivity).inv fun x => by positivity
lemma sA_pd (he : 0<e) (l x) : pd (unit l) (sA e R) x = -(x l-R l)*sA e R x^3 := by
  have h := pd_comp (v:=unit l) (f:=fun x : Space => ‖x-R‖^2) (x:=x) ((((hasDerivAt_id' _).add_const (e^2)).sqrt (by positivity)).inv (by positivity)) (by fun_prop)
  --> h : pd (unit l) (fun y => (fun y => √(y + e ^ 2))⁻¹ (‖y - R‖ ^ 2)) x = -(1 / (2 * √(‖x - R‖ ^ 2 + e ^ 2))) / √(‖x - R‖ ^ 2 + e ^ 2) ^ 2 * pd (unit l) (fun x => ‖x - R‖ ^ 2) x
  refine h.trans ?_
  --> ⊢ -(1 / (2 * √(‖x - R‖ ^ 2 + e ^ 2))) / √(‖x - R‖ ^ 2 + e ^ 2) ^ 2 * pd (unit l) (fun x => ‖x - R‖ ^ 2) x = …
  rw [pd_norm_sq, sA]; /-> ⊢ … * (2 * (x.ofLp l - R.ofLp l)) = -(x.ofLp l - R.ofLp l) * (√(‖x - R‖ ^ 2 + e ^ 2))⁻¹ ^ 3 -/ ring
lemma sA_le (he : 0<e) : ‖x-R‖*sA e R x ≤ 1 ∧ e*sA e R x ≤ 1 := by
  have := @sA1 e R x he
  --> this : (‖x - R‖ * sA e R x) ^ 2 + (e * sA e R x) ^ 2 = 1
  constructor <;> nlinarith [sq_nonneg (‖x-R‖*sA e R x), sq_nonneg (e*sA e R x)]
def al (n : ℕ) (R x : Space) := sA (1/64) R x^n-sA 6 R x^n
@[fun_prop] lemma al_sm (n R) : ContDiff ℝ (⊤:ℕ∞) (al n R) := ((sA_sm (by norm_num)).pow n).sub ((sA_sm (by norm_num)).pow n)
@[fun_prop] lemma al_d (n R x) : DifferentiableAt ℝ (al n R) x := (al_sm n R).differentiable (by simp) x
lemma al_pd (n l) : pd (unit l) (al (n+1) R) x = -(n+1)*(x l-R l)*al (n+3) R x := by
  have a := (@sA_sm (1/64) R (by norm_num)).differentiable (by simp) x
  --> a : DifferentiableAt ℝ (sA (1 / 64) R) x
  have b := (@sA_sm 6 R (by norm_num)).differentiable (by simp) x
  --> b : DifferentiableAt ℝ (sA 6 R) x
  unfold al
  --> ⊢ pd (unit l) (fun x => sA (1 / 64) R x ^ (n + 1) - sA 6 R x ^ (n + 1)) x = -(↑n + 1) * (x.ofLp l - R.ofLp l) * (sA (1 / 64) R x ^ (n + 3) - sA 6 R x ^ (n + 3))
  rw [pd_sub (a.fun_pow _) (b.fun_pow _), pd_comp (hasDerivAt_pow _ _) a, pd_comp (hasDerivAt_pow _ _) b, sA_pd (by norm_num), sA_pd (by norm_num)]
  --> ⊢ ↑(n + 1) * sA (1 / 64) R x ^ (n + 1 - 1) * (-(x.ofLp l - R.ofLp l) * sA (1 / 64) R x ^ 3) - ↑(n + 1) * sA 6 R x ^ (n + 1 - 1) * (-(x.ofLp l - R.ofLp l) * sA 6 R x ^ 3) = …
  simp; /-> ⊢ (↑n + 1) * sA 64⁻¹ R x ^ n * ((R.ofLp l - x.ofLp l) * sA 64⁻¹ R x ^ 3) - (↑n + 1) * sA 6 R x ^ n * ((R.ofLp l - x.ofLp l) * sA 6 R x ^ 3) = (-1 + -↑n) * (x.ofLp l - R.ofLp l) * (sA 64⁻¹ R x ^ (n + 3) - sA 6 R x ^ (n + 3)) -/ ring
lemma al0 (n) : 0 ≤ al n R x := by unfold al sA; rw [sub_nonneg]; gcongr; /-> ⊢ 1 / 64 ≤ 6 -/ norm_num
lemma al1 (n) : al n R x ≤ sA (1/64) R x^n := sub_le_self _ (pow_nonneg sA0 _)
def ff (R : Space) (k : Fin 3) (x : Space) := (x k-R k)*al 1 R x
@[fun_prop] lemma ff_sm (R k) : ContDiff ℝ (⊤:ℕ∞) (ff R k) := by unfold ff; /-> ⊢ ContDiff ℝ ↑⊤ fun x => (x.ofLp k - R.ofLp k) * al 1 R x -/ fun_prop
lemma nsq (x R : Space) : ‖x-R‖^2 = ∑ k, (x k-R k)^2 := by simp [EuclideanSpace.real_norm_sq_eq]
lemma cle (x R : Space) (k) : |x k-R k| ≤ ‖x-R‖ := PiLp.norm_apply_le (x-R) k
lemma ff_pd (k l) : pd (unit l) (ff R k) = fun x => (if k=l then 1 else 0)*al 1 R x-(x k-R k)*(x l-R l)*al 3 R x := by
  ext x; unfold ff
  --> x : Space  ⊢ pd (unit l) (fun x => (x.ofLp k - R.ofLp k) * al 1 R x) x = …
  simp (disch := fun_prop) only [pd_mul, pd_sub, pd_coord, pd_const, al_pd]; /-> ⊢ ((if k = l then 1 else 0) - 0) * al 1 R x + (x.ofLp k - R.ofLp k) * (-(↑0 + 1) * (x.ofLp l - R.ofLp l) * al (0 + 3) R x) = … -/ ring
lemma ff_abs (k) : |ff R k x| ≤ 1 := by
  grw [ff, abs_mul, cle, abs_of_nonneg (al0 _), al1, pow_one]; /-> ⊢ ‖x - R‖ * sA (1 / 64) R x ≤ 1 -/ exact (sA_le (by norm_num)).1
lemma ff_grad (k) : gradSq (ff R k) x ≤ sA (1/64) R x^2 := by
  have e : gradSq (ff R k) x = al 1 R x^2+(x k-R k)^2*(al 3 R x^2*‖x-R‖^2-2*al 1 R x*al 3 R x) := by
    simp only [gradSq, ff_pd, nsq, Fin.sum_univ_three]; fin_cases k <;> simp <;> ring
  have a0 := @al0 R x 1; have a1 := @al1 R x 1; have b0 := @al0 R x 3
  --> a0 : 0 ≤ al 1 R x;  a1 : al 1 R x ≤ sA (1 / 64) R x ^ 1;  b0 : 0 ≤ al 3 R x
  have s := @sA0 (1/64) R x
  --> s : 0 ≤ sA (1 / 64) R x
  have b1 : al 3 R x*‖x-R‖^2 ≤ sA (1/64) R x := by
    grw [al1]
    --> ⊢ sA (1 / 64) R x ^ 3 * ‖x - R‖ ^ 2 ≤ sA (1 / 64) R x
    calc _ = (‖x-R‖*sA (1/64) R x)^2*sA (1/64) R x := by ring
    _ ≤ _ := by grw [(sA_le (by norm_num)).1]; /-> ⊢ 1 ^ 2 * sA (1 / 64) R x ≤ sA (1 / 64) R x -/ simp
  rw [e]
  --> ⊢ al 1 R x ^ 2 + (x.ofLp k - R.ofLp k) ^ 2 * (al 3 R x ^ 2 * ‖x - R‖ ^ 2 - 2 * al 1 R x * al 3 R x) ≤ sA (1 / 64) R x ^ 2
  rcases le_total 0 (al 3 R x^2*‖x-R‖^2-2*al 1 R x*al 3 R x) with h|h
  --> h : 0 ≤ al 3 R x ^ 2 * ‖x - R‖ ^ 2 - 2 * al 1 R x * al 3 R x
  · grw [← sq_abs (x k-R k), cle]
    --> ⊢ al 1 R x ^ 2 + ‖x - R‖ ^ 2 * (al 3 R x ^ 2 * ‖x - R‖ ^ 2 - 2 * al 1 R x * al 3 R x) ≤ sA (1 / 64) R x ^ 2
    have : (al 3 R x*‖x-R‖^2-al 1 R x)^2 ≤ sA (1/64) R x^2 := sq_le_sq' (by linarith [mul_nonneg b0 (sq_nonneg ‖x-R‖)]) (by linarith)
    linarith
  --> h : al 3 R x ^ 2 * ‖x - R‖ ^ 2 - 2 * al 1 R x * al 3 R x ≤ 0
  · grw [h]; /-> ⊢ al 1 R x ^ 2 + (x.ofLp k - R.ofLp k) ^ 2 * 0 ≤ sA (1 / 64) R x ^ 2 -/ nlinarith
lemma lap_aux (he : 1/64 ≤ e) : ‖x-R‖^2*(5*sA e R x^3-3*‖x-R‖^2*sA e R x^5) ∈ Set.Icc 0 80 := by
  have h := @sA1 e R x (by linarith); have s := @sA0 e R x
  --> h : (‖x - R‖ * sA e R x) ^ 2 + (e * sA e R x) ^ 2 = 1;  s : 0 ≤ sA e R x
  generalize sA e R x = a at *
  --> a : ℝ;  h : (‖x - R‖ * a) ^ 2 + (e * a) ^ 2 = 1;  s : 0 ≤ a
  --> ⊢ ‖x - R‖ ^ 2 * (5 * a ^ 3 - 3 * ‖x - R‖ ^ 2 * a ^ 5) ∈ Set.Icc 0 80
  rw [show ‖x-R‖^2*(5*a^3-3*‖x-R‖^2*a^5) = a*((‖x-R‖*a)^2*(5-3*(‖x-R‖*a)^2)) by ring]
  --> ⊢ a * ((‖x - R‖ * a) ^ 2 * (5 - 3 * (‖x - R‖ * a) ^ 2)) ∈ Set.Icc 0 80
  have u0 := sq_nonneg (‖x-R‖*a)
  --> u0 : 0 ≤ (‖x - R‖ * a) ^ 2
  generalize (‖x-R‖*a)^2 = u at *
  --> u : ℝ;  h : u + (e * a) ^ 2 = 1;  u0 : 0 ≤ u  ⊢ a * (u * (5 - 3 * u)) ∈ Set.Icc 0 80
  have p : 0 ≤ 5-3*u := by linarith [sq_nonneg (e*a)]
  have e0 : 0 ≤ e := by linarith
  have : a ≤ 46.4*(1-u)+22.1 := by nlinarith [sq_nonneg (e*a-0.69), mul_nonneg s (sub_nonneg.2 he)]
  refine ⟨by positivity, ?_⟩
  --> ⊢ a * (u * (5 - 3 * u)) ≤ 80
  grw [this]; /-> ⊢ (46.4 * (1 - u) + 22.1) * (u * (5 - 3 * u)) ≤ 80 -/ nlinarith [mul_nonneg p (sq_nonneg (u-0.52)), sq_nonneg (u-0.52)]
lemma ff_lap (k) : |lap (ff R k) x| * ‖x-R‖ ≤ 80 := by
  have e : lap (ff R k) x = (x k-R k)*(3*‖x-R‖^2*al 5 R x-5*al 3 R x) := by
    simp (disch := fun_prop) only [lap, ff_pd, pd_mul, pd_sub, pd_coord, pd_const, al_pd, nsq, Fin.sum_univ_three]
    fin_cases k <;> simp <;> ring
  grw [e, abs_mul, cle, mul_right_comm, ← sq]
  --> ⊢ ‖x - R‖ ^ 2 * |3 * ‖x - R‖ ^ 2 * al 5 R x - 5 * al 3 R x| ≤ 80
  rw [← abs_sq ‖x-R‖, ← abs_mul, abs_sq, abs_le]
  --> ⊢ -80 ≤ ‖x - R‖ ^ 2 * (3 * ‖x - R‖ ^ 2 * al 5 R x - 5 * al 3 R x) ∧ ‖x - R‖ ^ 2 * (3 * ‖x - R‖ ^ 2 * al 5 R x - 5 * al 3 R x) ≤ 80
  obtain ⟨a,b⟩ := @lap_aux _ R x le_rfl
  --> a : 0 ≤ ‖x - R‖ ^ 2 * (5 * sA (1 / 64) R x ^ 3 - 3 * ‖x - R‖ ^ 2 * sA (1 / 64) R x ^ 5)
  --> b : ‖x - R‖ ^ 2 * (5 * sA (1 / 64) R x ^ 3 - 3 * ‖x - R‖ ^ 2 * sA (1 / 64) R x ^ 5) ≤ 80
  obtain ⟨c,d⟩ := @lap_aux 6 R x (by norm_num)
  --> c : 0 ≤ ‖x - R‖ ^ 2 * (5 * sA 6 R x ^ 3 - 3 * ‖x - R‖ ^ 2 * sA 6 R x ^ 5)
  --> d : ‖x - R‖ ^ 2 * (5 * sA 6 R x ^ 3 - 3 * ‖x - R‖ ^ 2 * sA 6 R x ^ 5) ≤ 80
  unfold al; /-> ⊢ -80 ≤ ‖x - R‖ ^ 2 * (3 * ‖x - R‖ ^ 2 * (sA (1 / 64) R x ^ 5 - sA 6 R x ^ 5) - 5 * (sA (1 / 64) R x ^ 3 - sA 6 R x ^ 3)) ∧ ‖x - R‖ ^ 2 * (3 * ‖x - R‖ ^ 2 * (sA (1 / 64) R x ^ 5 - sA 6 R x ^ 5) - 5 * (sA (1 / 64) R x ^ 3 - sA 6 R x ^ 3)) ≤ 80 -/ constructor <;> linarith
lemma ff_div : 2*(1/‖x-R‖)-0.425/64*(1/‖x-R‖^2)-0.5 ≤ ∑ k, pd (unit k) (ff R k) x := by
  have e : ∑ k, pd (unit k) (ff R k) x = 3*al 1 R x-‖x-R‖^2*al 3 R x := by
    simp [ff_pd, nsq, Fin.sum_univ_three]; /-> ⊢ (x.ofLp 0 - R.ofLp 0) * (x.ofLp 0 - R.ofLp 0) * al 3 R x + (x.ofLp 1 - R.ofLp 1) * (x.ofLp 1 - R.ofLp 1) * al 3 R x + (x.ofLp 2 - R.ofLp 2) * (x.ofLp 2 - R.ofLp 2) * al 3 R x = ((x.ofLp 0 - R.ofLp 0) ^ 2 + (x.ofLp 1 - R.ofLp 1) ^ 2 + (x.ofLp 2 - R.ofLp 2) ^ 2) * al 3 R x -/ ring
  have b := (@sA_le 6 R x (by norm_num)).2
  --> b : 6 * sA 6 R x ≤ 1
  have b' := mul_nonneg (sq_nonneg ‖x-R‖) (pow_nonneg (@sA0 6 R x) 3)
  --> b' : 0 ≤ ‖x - R‖ ^ 2 * sA 6 R x ^ 3
  suffices 2*(1/‖x-R‖)-0.425/64*(1/‖x-R‖^2) ≤ 3*sA (1/64) R x-‖x-R‖^2*sA (1/64) R x^3 by rw [e]; unfold al; /-> this : 2 * (1 / ‖x - R‖) - 0.425 / 64 * (1 / ‖x - R‖ ^ 2) ≤ 3 * sA (1 / 64) R x - ‖x - R‖ ^ 2 * sA (1 / 64) R x ^ 3  ⊢ … ≤ 3 * (sA (1 / 64) R x ^ 1 - sA 6 R x ^ 1) - ‖x - R‖ ^ 2 * (sA (1 / 64) R x ^ 3 - sA 6 R x ^ 3) -/ linarith
  have h := @sA1 (1/64) R x (by norm_num)
  --> h : (‖x - R‖ * sA (1 / 64) R x) ^ 2 + (1 / 64 * sA (1 / 64) R x) ^ 2 = 1
  obtain ⟨z1,w1⟩ := @sA_le (1/64) R x (by norm_num)
  --> z1 : ‖x - R‖ * sA (1 / 64) R x ≤ 1;  w1 : 1 / 64 * sA (1 / 64) R x ≤ 1
  have s : 0 < sA (1/64) R x := by unfold sA; /-> ⊢ 0 < (√(‖x - R‖ ^ 2 + (1 / 64) ^ 2))⁻¹ -/ positivity
  have r0 := norm_nonneg (x-R)
  --> r0 : 0 ≤ ‖x - R‖
  generalize sA (1/64) R x = a at *; generalize ‖x-R‖ = r at *
  --> a : ℝ;  w1 : 1 / 64 * a ≤ 1;  s : 0 < a;  r : ℝ
  --> e : ∑ k, pd (unit k) (ff R k) x = 3 * al 1 R x - r ^ 2 * al 3 R x;  b' : 0 ≤ r ^ 2 * sA 6 R x ^ 3
  --> r0 : 0 ≤ r;  h : (r * a) ^ 2 + (1 / 64 * a) ^ 2 = 1;  z1 : r * a ≤ 1
  --> ⊢ 2 * (1 / r) - 0.425 / 64 * (1 / r ^ 2) ≤ 3 * a - r ^ 2 * a ^ 3
  rcases r0.eq_or_lt with rfl|r0
  --> e : ∑ k, pd (unit k) (ff R k) x = 3 * al 1 R x - 0 ^ 2 * al 3 R x;  b' : 0 ≤ 0 ^ 2 * sA 6 R x ^ 3
  --> r0 : 0 ≤ 0;  h : (0 * a) ^ 2 + (1 / 64 * a) ^ 2 = 1;  z1 : 0 * a ≤ 1
  --> ⊢ 2 * (1 / 0) - 0.425 / 64 * (1 / 0 ^ 2) ≤ 3 * a - 0 ^ 2 * a ^ 3
  · simp [s.le]
  --> r0 : 0 < r
  have k (z : ℝ) (h : 0 ≤ z) (h1 : z ≤ 1) : z*(1-z)*(2+z)*(1-z) ≤ 0.425*(1+z)*(1-z) :=
    mul_le_mul_of_nonneg_right (by nlinarith [mul_nonneg h (sq_nonneg (z-0.46)), sq_nonneg (z-0.46)]) (by linarith)
  have := k (r*a) (by positivity) z1
  --> this : r * a * (1 - r * a) * (2 + r * a) * (1 - r * a) ≤ 0.425 * (1 + r * a) * (1 - r * a)
  have : 1/64*a*(1/64*a) ≤ 1/64*a := mul_le_of_le_one_right (by positivity) w1
  apply le_of_mul_le_mul_left _ s
  --> ⊢ a * (2 * (1 / r) - 0.425 / 64 * (1 / r ^ 2)) ≤ a * (3 * a - r ^ 2 * a ^ 3)
  apply le_of_mul_le_mul_left _ (pow_pos r0 2)
  --> ⊢ r ^ 2 * (a * (2 * (1 / r) - 0.425 / 64 * (1 / r ^ 2))) ≤ r ^ 2 * (a * (3 * a - r ^ 2 * a ^ 3))
  rw [show r^2*(a*(2*(1/r)-0.425/64*(1/r^2))) = 2*r*a-0.425/64*a by field_simp]
  --> ⊢ 2 * r * a - 0.425 / 64 * a ≤ r ^ 2 * (a * (3 * a - r ^ 2 * a ^ 3))
  linarith
def FF (R : Space) (k : Fin 3) (m : ℝ) (x : C) := ∑ j, ff R k (x j)-m
@[fun_prop] lemma FF_sm (R k m) : ContDiff ℝ (⊤:ℕ∞) (FF R k m) := by unfold FF; /-> ⊢ ContDiff ℝ ↑⊤ fun x => ∑ j, ff R k (x j) - m -/ fun_prop
lemma FF_pd (k m j l) : pd (unitOf j l) (FF R k m) = fun x => pd (unit l) (ff R k) (x j) := by
  have := (ff_sm R k).differentiable (by simp)
  --> this : Differentiable ℝ (ff R k)
  ext x; unfold FF
  --> x : Config 4  ⊢ pd (unitOf j l) (fun x => ∑ j, ff R k (x j) - m) x = pd (unit l) (ff R k) (x j)
  rw [pd_sub (by fun_prop) (by fun_prop), pd_sum _ (by intros; /-> a✝ : i✝ ∈ univ  ⊢ DifferentiableAt ℝ (fun x => ff R k (x i✝)) x -/ fun_prop)]
  --> ⊢ ∑ i, pd (unitOf j l) (fun x => ff R k (x i)) x - pd (unitOf j l) (fun x => m) x = pd (unit l) (ff R k) (x j)
  simp [pd_particle _ _ _ (this _), pd_const]
lemma FF_lap (k m j x) : lapOf j (FF R k m) x = lap (ff R k) (x j) := by
  simp only [lapOf, FF_pd]; refine sum_congr rfl fun l _ => ?_
  --> l : Fin 3;  x✝ : l ∈ univ
  --> ⊢ pd (unitOf j l) (fun x => pd (unit l) (ff R k) (x j)) x = pd (unit l) (pd (unit l) (ff R k)) (x j)
  rw [pd_particle _ _ _ (by rw [ff_pd]; fun_prop)]; /-> ⊢ (if j = j then pd (unit l) (pd (unit l) (ff R k)) (x j) else 0) = pd (unit l) (pd (unit l) (ff R k)) (x j) -/ simp
lemma FF_grad (k m j x) : gradSqOf j (FF R k m) x ≤ sA (1/64) R (x j)^2 := by
  simp only [gradSqOf, FF_pd]; /-> ⊢ ∑ x_1, pd (unit x_1) (ff R k) (x j) ^ 2 ≤ sA (1 / 64) R (x j) ^ 2 -/ exact ff_grad k
lemma FF_abs (k m x) : |FF R k m x| ≤ 4+|m| := by
  grw [FF, abs_sub, abs_sum_le_sum_abs, sum_le_sum fun j _ => ff_abs k]; /-> ⊢ ∑ i, 1 + |m| ≤ 4 + |m| -/ simp

lemma w2_pair (i j) : Weight₂ fun p : P => 1/‖p.1 i-p.2 j‖ := by
  have : Onto fun p : P => p.1 i-p.2 j := Onto.clm ((ContinuousLinearMap.proj i ∘L .fst ℝ C C : P →L[ℝ] Space) - ContinuousLinearMap.proj j ∘L .snd ℝ C C) fun y => ⟨(fun _ => y,0), by simp⟩
  exact Weight₂.comp (f:=fun y : Space => 1/‖y‖) (by fun_prop) this
@[fun_prop] lemma w2_W : Weight₂ W := by
  unfold W; apply Weight₂.sum; intros; apply Weight₂.sum; intros; apply w2_pair
lemma hardyW {u v : C → ℝ} (hu : Test u) (hv : Test v) : nr (fun p => W p*tp u v p) ≤ 8*G v*nr u := by
  have d (i j) := (w2_pair i j).mul_rapid (test_tp hu hv).rapid
  --> d : ∀ (i j : Fin 4), Decays₂ fun x => 1 / ‖x.1 i - x.2 j‖ * tp u v x
  have k (i j) : nr (fun p : P => 1/‖p.1 i-p.2 j‖*tp u v p) ≤ 2*pj v j*nr u := by
    apply nr_le (by have := pj0 v j; have := nr0 u; /-> this✝ : 0 ≤ pj v j;  this : 0 ≤ nr u  ⊢ 0 ≤ 2 * pj v j * nr u -/ positivity)
    --> ⊢ ∫ (x : P), (1 / ‖x.1 i - x.2 j‖ * tp u v x) ^ 2 ≤ (2 * pj v j * nr u) ^ 2
    refine (integral_prod _ (d i j).memLp.integrable_sq).trans_le ?_
    --> ⊢ ∫ (x : C) (y : C), (1 / ‖(x, y).1 i - (x, y).2 j‖ * tp u v (x, y)) ^ 2 ≤ (2 * pj v j * nr u) ^ 2
    rw [mul_pow, nr_sq, ← integral_const_mul]
    --> ⊢ ∫ (x : C) (y : C), (1 / ‖(x, y).1 i - (x, y).2 j‖ * tp u v (x, y)) ^ 2 ≤ ∫ (a : C), (2 * pj v j) ^ 2 * u a ^ 2
    refine integral_mono_of_nonneg (.of_forall fun x => by positivity) (by fun_prop) (.of_forall fun x => ?_)
    --> x : C  ⊢ (fun x => ∫ (y : C), …) x ≤ (fun a => (2 * pj v j) ^ 2 * u a ^ 2) x
    calc _ = (∫ y : C, 1/‖y j-x i‖^2*v y^2)*u x^2 := by rw [← integral_mul_const]; beta_reduce; congr 1; ext y; simp only [tp]; rw [norm_sub_rev]; /-> y : C  ⊢ (1 / ‖y j - x i‖ * (u x * v y)) ^ 2 = 1 / ‖y j - x i‖ ^ 2 * v y ^ 2 * u x ^ 2 -/ ring
    _ ≤ _ := by grw [hardy_nucleus hv, ← pj_sq]; /-> ⊢ 4 * pj v j ^ 2 * u x ^ 2 ≤ (fun a => (2 * pj v j) ^ 2 * u a ^ 2) x -/ linarith
  simp only [W, sum_mul]
  --> ⊢ (nr fun p => ∑ x, ∑ i, 1 / ‖p.1 x - p.2 i‖ * tp u v p) ≤ 8 * G v * nr u
  grw [nr_sum _ fun i => by apply Decays₂.sum; intros; apply d, sum_le_sum fun i _ => (nr_sum _ (d i)).trans (sum_le_sum fun j _ => k i j)]
  --> ⊢ ∑ i, ∑ i, 2 * pj v i * nr u ≤ 8 * G v * nr u
  simp only [G, Fin.sum_univ_four]; /-> ⊢ 2 * pj v 0 * nr u + 2 * pj v 1 * nr u + 2 * pj v 2 * nr u + 2 * pj v 3 * nr u + (2 * pj v 0 * nr u + 2 * pj v 1 * nr u + 2 * pj v 2 * nr u + 2 * pj v 3 * nr u) + (2 * pj v 0 * nr u + 2 * pj v 1 * nr u + 2 * pj v 2 * nr u + 2 * pj v 3 * nr u) + (2 * pj v 0 * nr u + 2 * pj v 1 * nr u + 2 * pj v 2 * nr u + 2 * pj v 3 * nr u) ≤ 8 * (pj v 0 + pj v 1 + pj v 2 + pj v 3) * nr u -/ linarith

def Rep (f : ℝ → ℝ) (v : ℝ) := IntegrableOn f (Set.Ioi 0) ∧ v = 2/√π*∫ t in Set.Ioi 0, f t
lemma Rep.sum {f : Fin 4 → ℝ → ℝ} {v : Fin 4 → ℝ} (h : ∀ i, Rep (f i) (v i)) : Rep (fun t => ∑ i, f i t) (∑ i, v i) :=
  ⟨integrable_finsetSum _ fun i _ => (h i).1, by rw [integral_finsetSum _ fun i _ => (h i).1, mul_sum]; /-> ⊢ ∑ i, v i = ∑ i, 2 / √π * ∫ (a : ℝ) in Set.Ioi 0, f i a -/ exact sum_congr rfl fun i _ => (h i).2⟩
lemma rep {E} [MeasureSpace E] [SFinite (volume : Measure E)] {σ r : E → ℝ} (hσ : Measurable σ) (hr : Measurable r) (h0 : ∀ᵐ x, 0<r x) (hi : Integrable fun x => 1/r x*σ x) :
    Rep (fun t => ∫ x, exp (-t^2*r x^2)*σ x) (∫ x, 1/r x*σ x) := by
  have I : Integrable (Function.uncurry fun x t => exp (-t^2*r x^2)*σ x) (volume.prod (volume.restrict (Set.Ioi 0))) := by
    refine (integrable_prod_iff (Measurable.aestronglyMeasurable (by unfold Function.uncurry; fun_prop))).2 ⟨h0.mono fun x h => ?_, (hi.norm.const_mul (√π/2)).congr (h0.mono fun x h => ?_)⟩
    --> x : E;  h : 0 < r x
    --> ⊢ Integrable (fun y => Function.uncurry (fun x t => rexp (-t ^ 2 * r x ^ 2) * σ x) (x, y)) (volume.restrict (Set.Ioi 0))
    · simpa [mul_comm (r x^2)] using ((integrable_exp_neg_mul_sq (pow_pos h 2)).mul_const (σ x)).restrict (s:=Set.Ioi 0)
    --> x : E;  h : 0 < r x
    --> ⊢ (fun x => √π / 2 * ‖1 / r x * σ x‖) x = (fun x => ∫ (y : ℝ) in Set.Ioi 0, ‖Function.uncurry (fun x t => rexp (-t ^ 2 * r x ^ 2) * σ x) (x, y)‖) x
    · simp only [Function.uncurry, norm_mul, norm_of_nonneg (exp_nonneg _), integral_mul_const, norm_of_nonneg (one_div_pos.2 h).le]
      --> ⊢ √π / 2 * (1 / r x * ‖σ x‖) = (∫ (a : ℝ) in Set.Ioi 0, rexp (-a ^ 2 * r x ^ 2)) * ‖σ x‖
      rw [coulomb_eq_integral h.le]; field_simp; /-> ⊢ (∫ (t : ℝ) in Set.Ioi 0, rexp (-(t ^ 2 * r x ^ 2))) * ‖σ x‖ = ‖σ x‖ * ∫ (a : ℝ) in Set.Ioi 0, rexp (-(r x ^ 2 * a ^ 2)) -/ simp only [mul_comm]
  refine ⟨I.integral_prod_right, ?_⟩
  --> ⊢ ∫ (x : E), 1 / r x * σ x = 2 / √π * ∫ (t : ℝ) in Set.Ioi 0, … t
  rw [← integral_integral_swap I, ← integral_const_mul]
  --> ⊢ ∫ (x : E), 1 / r x * σ x = ∫ (a : E), 2 / √π * ∫ (y : ℝ) in Set.Ioi 0, rexp (-y ^ 2 * r a ^ 2) * σ a
  exact integral_congr_ae (h0.mono fun x h => by simp only [integral_mul_const, coulomb_eq_integral h.le, mul_assoc])
def dg (t : ℝ) (R : Space) (k : Fin 3) (x : Space) := (x k-R k)*exp (-t^2*‖x-R‖^2)
lemma ker (t R k) : PosKernel fun x y : Space => exp (-t^2*‖x-y‖^2)-2*t^2*(dg t R k x*dg t R k y) := by
  have s (S : Finset (Fin 3)) : PosKernel fun x y : Space => 2*t^2*∑ l ∈ S, (x l-R l)*(y l-R l) :=
    (PosKernel.sum fun l _ => posKernel_rank_one fun x : Space => x l-R l).const_mul (by positivity)
  have e {K : Space → Space → ℝ} (h : PosKernel K) : PosKernel fun x y => exp (K x y)-(1+K x y) := by
    refine .of_tendsto (l:=Filter.atTop) (fun n => .sum (s:=range n) fun i _ => (h.pow (i+2)).const_mul (a:=((i+2).factorial:ℝ)⁻¹) (by positivity)) fun x y => ?_
    --> x y : Space
    --> ⊢ Filter.Tendsto (fun x_1 => ∑ a ∈ range x_1, (↑(a + 2).factorial)⁻¹ * K x y ^ (a + 2)) Filter.atTop (nhds (rexp (K x y) - (1 + K x y)))
    simpa [sum_range_succ, exp_eq_exp_ℝ] using ((hasSum_nat_add_iff' 2).2 (NormedSpace.exp_series_hasSum_exp' (𝕂:=ℝ) (K x y))).tendsto_sum_nat
  refine ((posKernel_rank_one fun x : Space => exp (-t^2*‖x-R‖^2)).mul (((e (s univ)).add (.const zero_le_one)).add (s (univ.erase k)))).congr fun x y => ?_
  --> x y : Space
  --> ⊢ rexp (-t ^ 2 * ‖x - R‖ ^ 2) * rexp (-t ^ 2 * ‖y - R‖ ^ 2) * (rexp (2 * t ^ 2 * ∑ l, (x.ofLp l - R.ofLp l) * (y.ofLp l - R.ofLp l)) - (1 + 2 * t ^ 2 * ∑ l, (x.ofLp l - R.ofLp l) * (y.ofLp l - R.ofLp l)) + 1 + 2 * t ^ 2 * ∑ l ∈ univ.erase k, (x.ofLp l - R.ofLp l) * (y.ofLp l - R.ofLp l)) = …
  rw [show -t^2*‖x-y‖^2 = -t^2*‖x-R‖^2+ -t^2*‖y-R‖^2+2*t^2*∑ l, (x l-R l)*(y l-R l) by simp only [nsq, Fin.sum_univ_three]; ring]
  --> ⊢ … = rexp (-t ^ 2 * ‖x - R‖ ^ 2 + -t ^ 2 * ‖y - R‖ ^ 2 + 2 * t ^ 2 * ∑ l, (x.ofLp l - R.ofLp l) * (y.ofLp l - R.ofLp l)) - …
  rw [exp_add, exp_add, sum_erase_eq_sub (mem_univ k), dg, dg]; /-> ⊢ … * (… + 2 * t ^ 2 * (∑ x_1, (x.ofLp x_1 - R.ofLp x_1) * (y.ofLp x_1 - R.ofLp x_1) - (x.ofLp k - R.ofLp k) * (y.ofLp k - R.ofLp k))) = rexp (-t ^ 2 * ‖x - R‖ ^ 2) * rexp (-t ^ 2 * ‖y - R‖ ^ 2) * rexp (2 * t ^ 2 * …) - 2 * t ^ 2 * ((x.ofLp k - R.ofLp k) * rexp (-t ^ 2 * ‖x - R‖ ^ 2) * ((y.ofLp k - R.ofLp k) * rexp (-t ^ 2 * ‖y - R‖ ^ 2))) -/ ring
lemma ker_int {σ : C → ℝ} (h : Test σ) (R k) {t : ℝ} (ht : 0<t) : 2*t^2*(∑ j, ∫ x : C, dg t R k (x j)*σ x)^2 ≤ ∑ i, ∑ j, ∫ p : P, exp (-t^2*‖p.1 i-p.2 j‖^2)*tp σ σ p := by
  have T : Trial (dg t R k) := by unfold dg; /-> ⊢ Trial fun x => (x.ofLp k - R.ofLp k) * rexp (-t ^ 2 * ‖x - R‖ ^ 2) -/ fun_prop (disch := positivity)
  obtain ⟨B,hB⟩ := T.rapid.decay 0
  --> B : ℝ;  hB : ∀ (x : Space), (1 + ‖x‖) ^ 0 * |dg t R k x| ≤ B
  simp only [pow_zero, one_mul] at hB
  --> hB : ∀ (x : Space), |dg t R k x| ≤ B
  have B0 := (abs_nonneg _).trans (hB 0)
  --> B0 : 0 ≤ B
  have c := T.continuous
  --> c : Continuous (dg t R k)
  let K (x y : C) := ∑ i, ∑ j, (exp (-t^2*‖x i-y j‖^2)-2*t^2*(dg t R k (x i)*dg t R k (y j)))
  have pk : PosKernel K := ⟨fun x y => sum_comm.trans (sum_congr rfl fun _ _ => sum_congr rfl fun _ _ => (ker t R k).symm _ _), fun n c x => by
    --> n : ℕ;  c : Fin n → ℝ;  x : Fin n → C  ⊢ 0 ≤ ∑ i, ∑ j, c i * K (x i) (x j) * c j
    refine ((ker t R k).sum_nonneg univ (fun a : Fin n × Fin 4 => c a.1) fun a => x a.1 a.2).trans_eq ?_
    --> ⊢ ∑ i, ∑ j, c i.1 * (rexp (-t ^ 2 * ‖x i.1 i.2 - x j.1 j.2‖ ^ 2) - 2 * t ^ 2 * (dg t R k (x i.1 i.2) * dg t R k (x j.1 j.2))) * c j.1 = ∑ i, ∑ j, c i * K (x i) (x j) * c j
    simp only [Fintype.sum_prod_type, K, mul_sum, sum_mul]
    --> ⊢ ∑ x_1, ∑ x_2, ∑ x_3, ∑ x_4, c x_1 * (rexp (-t ^ 2 * ‖x x_1 x_2 - x x_3 x_4‖ ^ 2) - 2 * t ^ 2 * (dg t R k (x x_1 x_2) * dg t R k (x x_3 x_4))) * c x_3 = ∑ x_1, ∑ x_2, ∑ x_3, ∑ i, c x_1 * (rexp (-t ^ 2 * ‖x x_1 x_3 - x x_2 i‖ ^ 2) - 2 * t ^ 2 * (dg t R k (x x_1 x_3) * dg t R k (x x_2 i))) * c x_2
    exact sum_congr rfl fun _ _ => sum_comm⟩
  have ck : Continuous fun p : P => K p.1 p.2 := by unfold K; /-> ⊢ Continuous fun p => ∑ i, ∑ j, (rexp (-t ^ 2 * ‖p.1 i - p.2 j‖ ^ 2) - 2 * t ^ 2 * (dg t R k (p.1 i) * dg t R k (p.2 j))) -/ fun_prop
  have b := pk.integral_nonneg (m:=volume) ck.measurable (C:=∑ i : Fin 4, ∑ j : Fin 4, (1+2*t^2*(B*B))) (fun x y => by
    --> x y : C  ⊢ |K x y| ≤ ∑ i, ∑ j, (1 + 2 * t ^ 2 * (B * B))
    refine (abs_sum_le_sum_abs _ _).trans (sum_le_sum fun i _ => (abs_sum_le_sum_abs _ _).trans (sum_le_sum fun j _ => ?_))
    --> i : Fin 4;  x✝¹ : i ∈ univ;  j : Fin 4;  x✝ : j ∈ univ
    --> ⊢ |rexp (-t ^ 2 * ‖x i - y j‖ ^ 2) - 2 * t ^ 2 * (dg t R k (x i) * dg t R k (y j))| ≤ 1 + 2 * t ^ 2 * (B * B)
    grw [abs_sub, abs_exp, exp_le_one_iff.2 (by nlinarith [sq_nonneg (t*‖x i-y j‖)]), abs_mul, abs_of_pos (by positivity : 0<2*t^2), abs_mul, hB, hB]) h.integrable
  --> b : 0 ≤ ∫ (y : C), σ y * ∫ (z : C), K y z * σ z
  have b' : 0 ≤ ∫ p : P, K p.1 p.2*tp σ σ p := by
    refine b.trans_eq (Eq.trans ?_ (integral_prod _ ((test_tp h h).integrable_mul ck)).symm)
    --> ⊢ ∫ (y : C), σ y * ∫ (z : C), K y z * σ z = ∫ (x : C) (y : C), K (x, y).1 (x, y).2 * tp σ σ (x, y)
    simp only [← integral_const_mul, tp, mul_left_comm]
  have ii (f : P → ℝ) (hf : Continuous f) := (test_tp h h).integrable_mul hf
  --> ii : ∀ (f : P → ℝ), Continuous f → Integrable (fun x => f x * tp σ σ x) volume
  have sw (f : Fin 4 → P → ℝ) (hf : ∀ i, Continuous (f i)) : ∫ p, (∑ i, f i p)*tp σ σ p = ∑ i, ∫ p, f i p*tp σ σ p := by
    simp only [sum_mul]; /-> ⊢ ∫ (p : P), ∑ i, f i p * tp σ σ p = ∑ i, ∫ (p : P), f i p * tp σ σ p -/ exact integral_finsetSum _ fun i _ => ii _ (hf i)
  rw [← sub_nonneg, sq (∑ j, _), sum_mul_sum, mul_sum, ← sum_sub_distrib]
  --> ⊢ 0 ≤ ∑ x, ((∑ j, ∫ (p : P), rexp (-t ^ 2 * ‖p.1 x - p.2 j‖ ^ 2) * tp σ σ p) - 2 * t ^ 2 * ∑ j, (∫ (x_1 : C), dg t R k (x_1 x) * σ x_1) * ∫ (x : C), dg t R k (x j) * σ x)
  refine b'.trans_eq ((sw _ (by intro; fun_prop)).trans (sum_congr rfl fun i _ => ?_))
  --> i : Fin 4;  x✝ : i ∈ univ
  --> ⊢ ∫ (p : P), (∑ j, (rexp (-t ^ 2 * ‖p.1 i - p.2 j‖ ^ 2) - 2 * t ^ 2 * (dg t R k (p.1 i) * dg t R k (p.2 j)))) * tp σ σ p = (∑ j, ∫ (p : P), rexp (-t ^ 2 * ‖p.1 i - p.2 j‖ ^ 2) * tp σ σ p) - 2 * t ^ 2 * ∑ j, (∫ (x : C), dg t R k (x i) * σ x) * ∫ (x : C), dg t R k (x j) * σ x
  rw [sw _ (by intro; fun_prop), mul_sum, ← sum_sub_distrib]
  --> ⊢ ∑ i_1, ∫ (p : P), (rexp (-t ^ 2 * ‖p.1 i - p.2 i_1‖ ^ 2) - 2 * t ^ 2 * (dg t R k (p.1 i) * dg t R k (p.2 i_1))) * tp σ σ p = ∑ x, ((∫ (p : P), rexp (-t ^ 2 * ‖p.1 i - p.2 x‖ ^ 2) * tp σ σ p) - 2 * t ^ 2 * ((∫ (x : C), dg t R k (x i) * σ x) * ∫ (x_1 : C), dg t R k (x_1 x) * σ x_1))
  refine sum_congr rfl fun j _ => ?_
  --> j : Fin 4;  x✝ : j ∈ univ
  --> ⊢ ∫ (p : P), (rexp (-t ^ 2 * ‖p.1 i - p.2 j‖ ^ 2) - 2 * t ^ 2 * (dg t R k (p.1 i) * dg t R k (p.2 j))) * tp σ σ p = (∫ (p : P), rexp (-t ^ 2 * ‖p.1 i - p.2 j‖ ^ 2) * tp σ σ p) - 2 * t ^ 2 * ((∫ (x : C), dg t R k (x i) * σ x) * ∫ (x : C), dg t R k (x j) * σ x)
  simp only [sub_mul]
  --> ⊢ ∫ (p : P), … - 2 * t ^ 2 * (dg t R k (p.1 i) * dg t R k (p.2 j)) * tp σ σ p = (∫ (p : P), rexp (-t ^ 2 * ‖p.1 i - p.2 j‖ ^ 2) * tp σ σ p) - …
  rw [integral_sub (ii _ (by fun_prop)) (ii _ (by fun_prop)), ← int_tp, ← integral_const_mul]
  --> ⊢ (∫ (a : P), rexp (-t ^ 2 * ‖a.1 i - a.2 j‖ ^ 2) * tp σ σ a) - ∫ (a : P), 2 * t ^ 2 * (dg t R k (a.1 i) * dg t R k (a.2 j)) * tp σ σ a = … - ∫ (a : P), 2 * t ^ 2 * (dg t R k (a.1 i) * σ a.1 * (dg t R k (a.2 j) * σ a.2))
  congr 2; ext; simp only [tp]; /-> x✝ : P  ⊢ 2 * t ^ 2 * (dg t R k (x✝.1 i) * dg t R k (x✝.2 j)) * (σ x✝.1 * σ x✝.2) = 2 * t ^ 2 * (dg t R k (x✝.1 i) * σ x✝.1 * (dg t R k (x✝.2 j) * σ x✝.2)) -/ ring
lemma coul {σ : C → ℝ} (h : Test σ) (R k) : 0.22*(∫ x, FF R k 0 x*σ x)^2 ≤ ∫ p, W p*tp σ σ p := by
  have T := test_tp h h
  --> T : Test (tp σ σ)
  have c := h.continuous
  --> c : Continuous σ
  have r1 := Rep.sum fun i => Rep.sum fun j => rep (r:=fun p : P => ‖p.1 i-p.2 j‖) T.continuous.measurable (by fun_prop)
    ((Measure.ae_prod_iff_ae_ae (measurableSet_lt (by fun_prop) (by fun_prop))).2 (.of_forall fun x => (ae_particle (volume.ae_ne (x i)) j).mono fun y hy => norm_sub_pos_iff.2 hy.symm))
    ((w2_pair i j).mul_rapid T.rapid).decays.integrable
  --> r1 : Rep (fun t => ∑ i, ∑ i_1, ∫ (x : P), rexp (-t ^ 2 * ‖x.1 i - x.2 i_1‖ ^ 2) * tp σ σ x) (∑ i, ∑ i_1, ∫ (x : P), 1 / ‖x.1 i - x.2 i_1‖ * tp σ σ x)
  have ii (e) (he : 0<e) (j) : Integrable fun x : C => 1/√(‖x j-R‖^2+e^2)*((x j k-R k)*σ x) := by
    simp only [one_div]; /-> ⊢ Integrable (fun x => (√(‖x j - R‖ ^ 2 + e ^ 2))⁻¹ * (((x j).ofLp k - R.ofLp k) * σ x)) volume -/ exact Test.integrable_mul (by fun_prop) ((sA_sm he).continuous.comp (continuous_apply j))
  let J (t) := ∑ j, ∫ x : C, dg t R k (x j)*σ x
  have r2 (e) (he : 0<e) : Rep (fun t => exp (-t^2*e^2)*J t) (∑ j, ∫ x : C, 1/√(‖x j-R‖^2+e^2)*((x j k-R k)*σ x)) := by
    convert Rep.sum fun j => rep (by fun_prop) (by fun_prop) (.of_forall fun x => by positivity) (ii e he j) using 2 with t
    --> t : ℝ
    --> ⊢ rexp (-t ^ 2 * e ^ 2) * J t = ∑ i, ∫ (x : C), rexp (-t ^ 2 * √(‖x i - R‖ ^ 2 + e ^ 2) ^ 2) * (((x i).ofLp k - R.ofLp k) * σ x)
    simp only [J, mul_sum, ← integral_const_mul]; congr! 3 with j _ x
    --> j : Fin 4;  a✝ : j ∈ univ;  x✝ : C
    --> ⊢ rexp (-t ^ 2 * e ^ 2) * (dg t R k (x✝ j) * σ x✝) = rexp (-t ^ 2 * √(‖x✝ j - R‖ ^ 2 + e ^ 2) ^ 2) * (((x✝ j).ofLp k - R.ofLp k) * σ x✝)
    rw [sq_sqrt (by positivity), mul_add, exp_add, dg]; /-> ⊢ rexp (-t ^ 2 * e ^ 2) * (((x✝ j).ofLp k - R.ofLp k) * rexp (-t ^ 2 * ‖x✝ j - R‖ ^ 2) * σ x✝) = rexp (-t ^ 2 * ‖x✝ j - R‖ ^ 2) * rexp (-t ^ 2 * e ^ 2) * (((x✝ j).ofLp k - R.ofLp k) * σ x✝) -/ ring
  obtain ⟨a1,a2⟩ := r2 (1/64) (by norm_num)
  --> a1 : IntegrableOn (fun t => rexp (-t ^ 2 * (1 / 64) ^ 2) * J t) (Set.Ioi 0) volume
  --> a2 : ∑ j, ∫ (x : C), 1 / √(‖x j - R‖ ^ 2 + (1 / 64) ^ 2) * (((x j).ofLp k - R.ofLp k) * σ x) = 2 / √π * ∫ (t : ℝ) in Set.Ioi 0, (fun t => rexp (-t ^ 2 * (1 / 64) ^ 2) * J t) t
  obtain ⟨b1,b2⟩ := r2 6 (by norm_num)
  --> b1 : IntegrableOn (fun t => rexp (-t ^ 2 * 6 ^ 2) * J t) (Set.Ioi 0) volume
  --> b2 : ∑ j, ∫ (x : C), 1 / √(‖x j - R‖ ^ 2 + 6 ^ 2) * (((x j).ofLp k - R.ofLp k) * σ x) = 2 / √π * ∫ (t : ℝ) in Set.Ioi 0, (fun t => rexp (-t ^ 2 * 6 ^ 2) * J t) t
  have e1 : ∫ x, FF R k 0 x*σ x = _ := Eq.trans (by
    --> ⊢ ∫ (x : C), FF R k 0 x * σ x = (∑ j, ∫ (x : C), 1 / √(‖x j - R‖ ^ 2 + (1 / 64) ^ 2) * (((x j).ofLp k - R.ofLp k) * σ x)) - ∑ j, ∫ (x : C), 1 / √(‖x j - R‖ ^ 2 + 6 ^ 2) * (((x j).ofLp k - R.ofLp k) * σ x)
    simp only [FF, sub_zero, sum_mul]
    --> ⊢ ∫ (x : C), ∑ i, ff R k (x i) * σ x = (∑ x, ∫ (x_1 : C), 1 / √(‖x_1 x - R‖ ^ 2 + (1 / 64) ^ 2) * (((x_1 x).ofLp k - R.ofLp k) * σ x_1)) - ∑ x, ∫ (x_1 : C), 1 / √(‖x_1 x - R‖ ^ 2 + 6 ^ 2) * (((x_1 x).ofLp k - R.ofLp k) * σ x_1)
    rw [integral_finsetSum _ fun j _ => Test.integrable (by fun_prop), ← sum_sub_distrib]
    --> ⊢ ∑ i, ∫ (a : C), ff R k (a i) * σ a = ∑ x, ((∫ (x_1 : C), …) - …)
    refine sum_congr rfl fun j _ => ?_
    --> j : Fin 4;  x✝ : j ∈ univ
    --> ⊢ ∫ (a : C), ff R k (a j) * σ a = (∫ (x : C), 1 / √(‖x j - R‖ ^ 2 + (1 / 64) ^ 2) * (((x j).ofLp k - R.ofLp k) * σ x)) - ∫ (x : C), 1 / √(‖x j - R‖ ^ 2 + 6 ^ 2) * (((x j).ofLp k - R.ofLp k) * σ x)
    rw [← integral_sub (ii _ (by norm_num) j) (ii _ (by norm_num) j)]
    --> ⊢ ∫ (a : C), ff R k (a j) * σ a = ∫ (a : C), 1 / √(‖a j - R‖ ^ 2 + (1 / 64) ^ 2) * (((a j).ofLp k - R.ofLp k) * σ a) - 1 / √(‖a j - R‖ ^ 2 + 6 ^ 2) * (((a j).ofLp k - R.ofLp k) * σ a)
    congr 1; ext; simp only [ff, al, sA]; ring) (congrArg₂ (·-·) a2 b2)
  --> e1 : ∫ (x : C), FF R k 0 x * σ x = (2 / √π * ∫ (t : ℝ) in Set.Ioi 0, (fun t => rexp (-t ^ 2 * (1 / 64) ^ 2) * J t) t) - 2 / √π * ∫ (t : ℝ) in Set.Ioi 0, (fun t => rexp (-t ^ 2 * 6 ^ 2) * J t) t
  have e2 : ∫ p, W p*tp σ σ p = _ := Eq.trans (by
    --> ⊢ ∫ (p : P), W p * tp σ σ p = ∑ i, ∑ i_1, ∫ (x : P), 1 / ‖x.1 i - x.2 i_1‖ * tp σ σ x
    have d (i j) := ((w2_pair i j).mul_rapid T.rapid).decays.integrable
    --> d : ∀ (i j : Fin 4), Integrable (fun x => 1 / ‖x.1 i - x.2 j‖ * tp σ σ x) volume
    simp only [W, sum_mul]
    --> ⊢ ∫ (p : P), ∑ x, ∑ i, 1 / ‖p.1 x - p.2 i‖ * tp σ σ p = ∑ i, ∑ i_1, ∫ (x : P), 1 / ‖x.1 i - x.2 i_1‖ * tp σ σ x
    rw [integral_finsetSum _ fun i _ => integrable_finsetSum _ fun j _ => d i j]
    --> ⊢ ∑ i, ∫ (a : P), ∑ i_1, 1 / ‖a.1 i - a.2 i_1‖ * tp σ σ a = …
    exact sum_congr rfl fun i _ => integral_finsetSum _ fun j _ => d i j) r1.2
  --> e2 : ∫ (p : P), W p * tp σ σ p = 2 / √π * ∫ (t : ℝ) in Set.Ioi 0, (fun t => ∑ i, ∑ i_1, ∫ (x : P), rexp (-t ^ 2 * ‖x.1 i - x.2 i_1‖ ^ 2) * tp σ σ x) t
  generalize ∫ x, FF R k 0 x*σ x = L at *
  --> L : ℝ
  --> e1 : L = (2 / √π * ∫ (t : ℝ) in Set.Ioi 0, (fun t => rexp (-t ^ 2 * (1 / 64) ^ 2) * J t) t) - 2 / √π * ∫ (t : ℝ) in Set.Ioi 0, (fun t => rexp (-t ^ 2 * 6 ^ 2) * J t) t
  --> ⊢ 0.22 * L ^ 2 ≤ ∫ (p : P), W p * tp σ σ p
  let B := (Set.Ioc 0 (1/6:ℝ)).indicator (fun t => 1296*t^2)
  let D := (Set.Ioi (1/6:ℝ)).indicator (fun t => t^(-2:ℝ))
  have iB : IntegrableOn B (Set.Ioi 0) := ((Continuous.integrableOn_Ioc (by fun_prop)).integrable_indicator measurableSet_Ioc).restrict
  have iD : IntegrableOn D (Set.Ioi 0) := ((integrableOn_Ioi_rpow_of_lt (by norm_num) (by norm_num)).integrable_indicator measurableSet_Ioi).restrict
  have vB : ∫ t in Set.Ioi 0, B t = 2 := by
    rw [setIntegral_indicator measurableSet_Ioc, Set.inter_eq_right.2 Set.Ioc_subset_Ioi_self, ← intervalIntegral.integral_of_le (by norm_num)]; /-> ⊢ ∫ (x : ℝ) in 0..1 / 6, 1296 * x ^ 2 = 2 -/ norm_num
  have vD : ∫ t in Set.Ioi 0, D t = 6 := by
    rw [setIntegral_indicator measurableSet_Ioi, Set.Ioi_inter_Ioi, integral_Ioi_rpow_of_lt] <;> norm_num
  have m := setIntegral_mono_on (((a1.sub b1).const_mul (0.44*L)).sub ((iB.add iD).const_mul (0.0242*L^2))) r1.1 measurableSet_Ioi (fun t (ht : 0<t) => by
    --> t : ℝ;  ht : 0 < t
    --> ⊢ ((fun x => 0.44 * L * ((fun t => rexp (-t ^ 2 * (1 / 64) ^ 2) * J t) - fun t => rexp (-t ^ 2 * 6 ^ 2) * J t) x) - fun x => 242e-4 * L ^ 2 * (B + D) x) t ≤ ∑ i, ∑ i_1, ∫ (x : P), rexp (-t ^ 2 * ‖x.1 i - x.2 i_1‖ ^ 2) * tp σ σ x
    refine le_trans ?_ (ker_int h R k ht)
    --> ⊢ … ≤ 2 * t ^ 2 * (∑ j, ∫ (x : C), dg t R k (x j) * σ x) ^ 2
    have w0 : 0 ≤ exp (-t^2*(1/64)^2)-exp (-t^2*6^2) := sub_nonneg.2 (exp_le_exp.2 (by nlinarith))
    have w1 : exp (-t^2*(1/64)^2) ≤ 1 := exp_le_one_iff.2 (by nlinarith)
    have w : (exp (-t^2*(1/64)^2)-exp (-t^2*6^2))^2 ≤ t^2*(B t+D t) := by
      simp only [B, D, Set.indicator, Set.mem_Ioc, Set.mem_Ioi, ht, true_and]
      --> ⊢ … ≤ t ^ 2 * ((if t ≤ 1 / 6 then 1296 * t ^ 2 else 0) + if 1 / 6 < t then t ^ (-2) else 0)
      split_ifs <;> try linarith
      --> h✝¹ : t ≤ 1 / 6;  h✝ : ¬1 / 6 < t
      --> ⊢ (rexp (-t ^ 2 * (1 / 64) ^ 2) - rexp (-t ^ 2 * 6 ^ 2)) ^ 2 ≤ t ^ 2 * (1296 * t ^ 2 + 0)
      · exact (pow_le_pow_left₀ (b:=36*t^2) w0 ((sub_le_sub w1 (add_one_le_exp _)).trans (le_of_eq (by ring))) 2).trans (by linarith)
      --> h✝¹ : ¬t ≤ 1 / 6;  h✝ : 1 / 6 < t
      --> ⊢ (rexp (-t ^ 2 * (1 / 64) ^ 2) - rexp (-t ^ 2 * 6 ^ 2)) ^ 2 ≤ t ^ 2 * (0 + t ^ (-2))
      · refine (pow_le_one₀ w0 ((sub_le_self _ (exp_nonneg _)).trans w1)).trans ?_
        --> ⊢ 1 ≤ t ^ 2 * (0 + t ^ (-2))
        rw [rpow_neg ht.le]; /-> ⊢ 1 ≤ t ^ 2 * (0 + (t ^ 2)⁻¹) -/ simp [ht.ne']
    change _ ≤ 2*t^2*J t^2
    --> ⊢ … ≤ 2 * t ^ 2 * J t ^ 2
    simp only [Pi.sub_apply, Pi.add_apply]
    --> ⊢ 0.44 * L * (rexp (-t ^ 2 * (1 / 64) ^ 2) * J t - rexp (-t ^ 2 * 6 ^ 2) * J t) - 242e-4 * L ^ 2 * (B t + D t) ≤ 2 * t ^ 2 * J t ^ 2
    apply le_of_mul_le_mul_left _ (pow_pos ht 2)
    --> ⊢ t ^ 2 * (… - 242e-4 * L ^ 2 * (B t + D t)) ≤ t ^ 2 * (2 * t ^ 2 * J t ^ 2)
    linarith [mul_le_mul_of_nonneg_left w (sq_nonneg L), sq_nonneg (t^2*J t-0.11*L*(exp (-t^2*(1/64)^2)-exp (-t^2*6^2)))])
  --> m : ∫ (x : ℝ) in Set.Ioi 0, ((fun x => 0.44 * L * ((fun t => rexp (-t ^ 2 * (1 / 64) ^ 2) * J t) - fun t => rexp (-t ^ 2 * 6 ^ 2) * J t) x) - fun x => 242e-4 * L ^ 2 * (B + D) x) x ≤ ∫ (x : ℝ) in Set.Ioi 0, ∑ i, ∑ i_1, ∫ (x_1 : P), rexp (-x ^ 2 * ‖x_1.1 i - x_1.2 i_1‖ ^ 2) * tp σ σ x_1
  rw [integral_sub' ((a1.sub b1).const_mul _) ((iB.add iD).const_mul _), integral_const_mul, integral_const_mul, integral_sub' a1 b1, integral_add' iB iD, vB, vD] at m
  --> m : 0.44 * L * ((∫ (a : ℝ) in Set.Ioi 0, rexp (-a ^ 2 * (1 / 64) ^ 2) * J a) - ∫ (a : ℝ) in Set.Ioi 0, rexp (-a ^ 2 * 6 ^ 2) * J a) - 242e-4 * L ^ 2 * (2 + 6) ≤ …
  have p : 2/√π ≤ 1.13 := by
    grw [← (le_sqrt_of_sq_le (by linarith [pi_gt_d2]) : 1.77 ≤ √π)]; /-> ⊢ 2 / 1.77 ≤ 1.13 -/ norm_num
  grw [e2, ← m]
  --> ⊢ 0.22 * L ^ 2 ≤ 2 / √π * (0.44 * L * ((∫ (a : ℝ) in Set.Ioi 0, rexp (-a ^ 2 * (1 / 64) ^ 2) * J a) - ∫ (a : ℝ) in Set.Ioi 0, rexp (-a ^ 2 * 6 ^ 2) * J a) - 242e-4 * L ^ 2 * (2 + 6))
  nlinarith [congrArg (L * ·) e1, mul_le_mul_of_nonneg_left p (sq_nonneg L), sq_nonneg L]
end CH
end
end

-- Module Core
section
noncomputable section
namespace CH
open QM Finset
variable {V u v w a F : C → ℝ} {ψ : P → ℝ} {c m : ℝ} {R : Space} {k : Fin 3}
def A (V u v : C → ℝ) := ∑ i, ∑ k, ip (pd (unitOf i k) u) (pd (unitOf i k) v)/2+∫ x, V x*(u x*v x)
def Z (ψ : P → ℝ) (u v : C → ℝ) := ip (fun p => W p*tp u v p) ψ
def An (u : C → ℝ) := ∀ i j, i ≠ j → ∀ x, u (x ∘ Equiv.swap i j) = -u x
def Bd (u : C → ℝ) (c : ℝ) := nr u ≤ c ∧ ∀ i k, nr (pd (unitOf i k) u) ≤ c
lemma Bd.mono (h : Bd u c) (l : c ≤ m := by norm_num) : Bd u m := ⟨h.1.trans l, fun i k => (h.2 i k).trans l⟩
lemma Bd.pj (h : Bd u c) (hu : Test u) (j) : pj u j ≤ 2*c := by
  apply le_of_sq_le_sq _ (by linarith [h.1, nr0 u])
  --> ⊢ CH.pj u j ^ 2 ≤ (2 * c) ^ 2
  grw [pj_sq, grad_sum hu, sum_le_sum fun k _ => pow_le_pow_left₀ (nr0 _) (h.2 j k) 2]
  --> ⊢ ∑ i, c ^ 2 ≤ (2 * c) ^ 2
  simp; /-> ⊢ 3 * c ^ 2 ≤ (2 * c) ^ 2 -/ nlinarith
lemma A_comm (V u v) : A V u v = A V v u := by simp only [A, ip, mul_comm]
lemma A_form (hV : Weight₂ V) (hu : Test u) (hv : Test v) : A V u v = form ⟨fun _ => 1, V, fun _ => True⟩ u v := by
  rw [form_eq hV.weight hu.trial hv.trial]; /-> ⊢ A V u v = ∑ i, ∑ k, (∫ (x : Config 4), pd (unitOf i k) u x * pd (unitOf i k) v x) / (2 * ….mass i) + ∫ (x : Fin 4 → Space), { mass := fun x => 1, potential := V, Allowed := fun x => True }.potential x * (u x * v x) -/ simp [A, ip]
lemma A_lin (hV : Weight₂ V) (hu : Test u) (hv : Test v) (hw : Test w) : A V (c • u+v) w = c*A V u w+A V v w := by
  rw [A_form hV hu hw, A_form hV hv hw, A_form hV (by fun_prop) hw, ← form_const_mul]
  --> ⊢ form { mass := fun x => 1, potential := V, Allowed := fun x => True } (c • u + v) w = form { mass := fun x => 1, potential := V, Allowed := fun x => True } (fun x => c * u x) w + form { mass := fun x => 1, potential := V, Allowed := fun x => True } v w
  exact form_add hV.weight (by fun_prop) hv.trial hw.trial
lemma A_M (hV : Weight₂ V) (hψ : Test ψ) (hu : Test u) (hv : Test v) : A V u (M ψ v) =
    ∑ i, ∑ k, ip (pd (unitOf i k,0) (tp u v)) (pd (unitOf i k,0) ψ)/2+∫ p : P, V p.1*(tp u v p*ψ p) := by
  unfold A; congr 1
  --> ⊢ ∑ i, ∑ k, ip (pd (unitOf i k) u) (pd (unitOf i k) (M ψ v)) / 2 = …
  · congr! 3; /-> x✝¹ : Fin 4;  a✝¹ : x✝¹ ∈ univ;  x✝ : Fin 3;  a✝ : x✝ ∈ univ  ⊢ ip (pd (unitOf x✝¹ x✝) u) (pd (unitOf x✝¹ x✝) (M ψ v)) = ip (pd (unitOf x✝¹ x✝, 0) (tp u v)) (pd (unitOf x✝¹ x✝, 0) ψ) -/ rw [pd_M hψ hv.weight, pd_tp hu hv, ip_M] <;> fun_prop
  --> ⊢ ∫ (x : C), V x * (u x * M ψ v x) = ∫ (p : P), V p.1 * (tp u v p * ψ p)
  · simpa only [ip, tp, mul_assoc] using ip_M hψ (hV.mul_rapid hu.rapid) hv.decays₂
lemma A_small (hV : Weight₂ V) (hψ : Test ψ) : ∃ K>0, ∀ u v, Test u → Test v → Bd u 1e6 → |A V u (M ψ v)| ≤ K*nr v := by
  refine ⟨1e6*(∑ i : Fin 4, ∑ k, nr (pd (unitOf i k,0) ψ)/2+nr fun p : P => V p.1*ψ p)+1, by unfold nr; positivity, fun u v hu hv b => ?_⟩
  --> u v : C → ℝ;  hu : Test u;  hv : Test v;  b : Bd u 1e6
  --> ⊢ |A V u (M ψ v)| ≤ (1e6 * (∑ i, ∑ k, nr (pd (unitOf i k, 0) ψ) / 2 + nr fun p => V p.1 * ψ p) + 1) * nr v
  have t {u f} (hu : Test u) (hf : Decays₂ f) (h : nr u ≤ 1e6) : |ip (tp u v) f| ≤ 1e6*nr v*nr f := by
    have := nr0 v; have := nr0 f
    --> this✝ : 0 ≤ nr v;  this : 0 ≤ nr f
    grw [cs (tp u v) f, nr_tp, h]
  have h1 := t hu (f:=fun p => V p.1*ψ p) ((hV.comp Onto.fst).mul_rapid hψ.rapid) b.1
  --> h1 : |ip (tp u v) fun p => V p.1 * ψ p| ≤ 1e6 * nr v * nr fun p => V p.1 * ψ p
  have h2 (i k) := abs_le.1 (t (hu.pd _) (hψ.pd (unitOf i k,0)).decays₂ (b.2 i k))
  --> h2 : ∀ (i : Fin 4) (k : Fin 3), -(1e6 * nr v * nr (pd (unitOf i k, 0) ψ)) ≤ ip (tp (pd (unitOf i k) u) v) (pd (unitOf i k, 0) ψ) ∧ ip (tp (pd (unitOf i k) u) v) (pd (unitOf i k, 0) ψ) ≤ 1e6 * nr v * nr (pd (unitOf i k, 0) ψ)
  have h3 := sum_le_sum (s:=univ) fun i _ => sum_le_sum (s:=univ) fun k _ => (h2 i k).1
  --> h3 : ∑ i, ∑ i_1, -(1e6 * nr v * nr (pd (unitOf i i_1, 0) ψ)) ≤ ∑ i, ∑ i_1, ip (tp (pd (unitOf i i_1) u) v) (pd (unitOf i i_1, 0) ψ)
  have h4 := sum_le_sum (s:=univ) fun i _ => sum_le_sum (s:=univ) fun k _ => (h2 i k).2
  --> h4 : ∑ i, ∑ i_1, ip (tp (pd (unitOf i i_1) u) v) (pd (unitOf i i_1, 0) ψ) ≤ ∑ i, ∑ i_1, 1e6 * nr v * nr (pd (unitOf i i_1, 0) ψ)
  simp only [ip, mul_left_comm (tp u v _), abs_le] at h1
  --> h1 : -(1e6 * nr v * nr fun p => V p.1 * ψ p) ≤ ∫ (x : P), V x.1 * (tp u v x * ψ x) ∧ ∫ (x : P), V x.1 * (tp u v x * ψ x) ≤ …
  simp only [A_M hV hψ hu hv, pd_tp hu hv, ← sum_div, sum_neg_distrib, ← mul_sum, abs_le] at h3 h4 ⊢
  --> h3 : -(1e6 * nr v * ∑ i, ∑ i_1, nr (pd (unitOf i i_1, 0) ψ)) ≤ …
  --> h4 : … ≤ 1e6 * nr v * ∑ i, ∑ i_1, nr (pd (unitOf i i_1, 0) ψ)
  --> ⊢ -((1e6 * ((∑ i, ∑ i_1, nr (pd (unitOf i i_1, 0) ψ)) / 2 + nr fun p => V p.1 * ψ p) + 1) * nr v) ≤ (∑ i, ∑ i_1, ip (tp (pd (unitOf i i_1) u) v) (pd (unitOf i i_1, 0) ψ)) / 2 + ∫ (p : P), V p.1 * (tp u v p * ψ p) ∧ (∑ i, ∑ i_1, ip (tp (pd (unitOf i i_1) u) v) (pd (unitOf i i_1, 0) ψ)) / 2 + ∫ (p : P), V p.1 * (tp u v p * ψ p) ≤ (1e6 * ((∑ i, ∑ i_1, nr (pd (unitOf i i_1, 0) ψ)) / 2 + nr fun p => V p.1 * ψ p) + 1) * nr v
  constructor <;> linarith [nr0 v]
def PF (F a : C → ℝ) (x : C) := ∑ i, (∑ k, pd (unitOf i k) F x*pd (unitOf i k) a x+1/2*(lapOf i F x*a x))
lemma pdm (hF : ContDiff ℝ (⊤:ℕ∞) F) (ha : Test a) (e x) : pd e (fun x => F x*a x) x = pd e F x*a x+F x*pd e a x :=
  pd_mul (hF.differentiable (by simp) x) (by fun_prop)
lemma A_mul (hF : ContDiff ℝ (⊤:ℕ∞) F) (ha : Test a) (hu : Test u) : A V (fun x => F x*a x) u = A V (fun x => F x*u x) a-ip (PF F a) u := by
  have t (e) : ip (pd e fun x => F x*a x) (pd e u)/2 = ip (pd e fun x => F x*u x) (pd e a)/2-∫ x, (pd e F x*pd e a x+1/2*(pd e (pd e F) x*a x))*u x := by
    have z := integral_pd (f:=fun x => pd e F x*(a x*u x)) (Test.trial (by fun_prop)) e
    --> z : ∫ (x : C), pd e (fun x => pd e F x * (a x * u x)) x = 0
    simp (disch := fun_prop) only [ip, pdm] at z ⊢
    --> z : ∫ (x : C), pd e (pd e F) x * (a x * u x) + pd e F x * (pd e a x * u x + a x * pd e u x) = 0
    --> ⊢ (∫ (x : C), (pd e F x * a x + F x * pd e a x) * pd e u x) / 2 = (∫ (x : C), (pd e F x * u x + F x * pd e u x) * pd e a x) / 2 - …
    rw [← sub_eq_zero, ← zero_div 2, ← z]
    --> ⊢ … - (… - …) = (∫ (x : C), pd e (pd e F) x * (a x * u x) + pd e F x * (pd e a x * u x + a x * pd e u x)) / 2
    simp (disch := exact Test.integrable (by fun_prop)) only [← integral_div, ← integral_sub]
    --> ⊢ ∫ (a_1 : C), (pd e F a_1 * a a_1 + F a_1 * pd e a a_1) * pd e u a_1 / 2 - ((pd e F a_1 * u a_1 + F a_1 * pd e u a_1) * pd e a a_1 / 2 - (pd e F a_1 * pd e a a_1 + 1 / 2 * (pd e (pd e F) a_1 * a a_1)) * u a_1) = ∫ (a_1 : C), (pd e (pd e F) a_1 * (a a_1 * u a_1) + pd e F a_1 * (pd e a a_1 * u a_1 + a a_1 * pd e u a_1)) / 2
    congr 1; ext; /-> ⊢ (pd e F x✝ * a x✝ + F x✝ * pd e a x✝) * pd e u x✝ / 2 - ((pd e F x✝ * u x✝ + F x✝ * pd e u x✝) * pd e a x✝ / 2 - (pd e F x✝ * pd e a x✝ + 1 / 2 * (pd e (pd e F) x✝ * a x✝)) * u x✝) = (pd e (pd e F) x✝ * (a x✝ * u x✝) + pd e F x✝ * (pd e a x✝ * u x✝ + a x✝ * pd e u x✝)) / 2 -/ ring
  simp only [A, t, sum_sub_distrib]
  --> ⊢ (∑ x, ∑ x_1, ip (pd (unitOf x x_1) fun x => F x * u x) (pd (unitOf x x_1) a) / 2 - ∑ x, ∑ x_1, ∫ (x_2 : C), (pd (unitOf x x_1) F x_2 * pd (unitOf x x_1) a x_2 + 1 / 2 * (pd (unitOf x x_1) (pd (unitOf x x_1) F) x_2 * a x_2)) * u x_2) + ∫ (x : C), V x * (F x * a x * u x) = (∑ i, ∑ k, ip (pd (unitOf i k) fun x => F x * u x) (pd (unitOf i k) a) / 2 + ∫ (x : C), V x * (F x * u x * a x)) - ip (PF F a) u
  rw [sub_add_eq_add_sub]; congr 1
  --> ⊢ … + ∫ (x : C), V x * (F x * a x * u x) = … + ∫ (x : C), V x * (F x * u x * a x)
  · congr 2; ext; /-> x✝ : C  ⊢ V x✝ * (F x✝ * a x✝ * u x✝) = V x✝ * (F x✝ * u x✝ * a x✝) -/ ring
  --> ⊢ … = ip (PF F a) u
  · simp only [ip, PF, lapOf, sum_mul, mul_sum, ← sum_add_distrib]
    --> ⊢ … = ∫ (x : C), ∑ x_1, ∑ i, (pd (unitOf x_1 i) F x * pd (unitOf x_1 i) a x + 1 / 2 * (pd (unitOf x_1 i) (pd (unitOf x_1 i) F) x * a x)) * u x
    rw [integral_finsetSum _ fun _ _ => Test.integrable (by fun_prop)]
    --> ⊢ … = ∑ i, ∫ (a_1 : C), ∑ i_1, (pd (unitOf i i_1) F a_1 * pd (unitOf i i_1) a a_1 + 1 / 2 * (pd (unitOf i i_1) (pd (unitOf i i_1) F) a_1 * a a_1)) * u a_1
    exact sum_congr rfl fun _ _ => (integral_finsetSum _ fun _ _ => Test.integrable (by fun_prop)).symm
lemma PF_le (ha : Test a) : nr (PF (FF R k m) a) ≤ 144*G a := by
  unfold PF
  --> ⊢ (nr fun x => ∑ i, (∑ k_1, pd (unitOf i k_1) (FF R k m) x * pd (unitOf i k_1) a x + 1 / 2 * (lapOf i (FF R k m) x * a x))) ≤ 144 * G a
  refine (nr_sum _ fun i => Test.decays₂ (by unfold lapOf; fun_prop)).trans ?_
  --> ⊢ (∑ i, nr fun x => … + …) ≤ 144 * G a
  rw [G, mul_sum]; refine sum_le_sum fun i _ => ?_
  --> i : Fin 4;  x✝ : i ∈ univ  ⊢ (nr …) ≤ 144 * pj a i
  have h1 : nr (fun x => ∑ l, pd (unitOf i l) (FF R k m) x*pd (unitOf i l) a x) ≤ 64*pj a i :=
    nr_le_int (by fun_prop) (by norm_num) (.of_forall fun x => (sum_mul_sq_le_sq_mul_sq _ _ _).trans (mul_le_mul_of_nonneg_right ((FF_grad k m i x).trans (pow_le_pow_left₀ sA0 (by linarith [(@sA_le (1/64) R (x i) (by norm_num)).2]) 2)) (by positivity)))
  have h2 : nr (fun x => lapOf i (FF R k m) x*a x) ≤ 80*√(∫ x, 1/‖x i-R‖^2*a x^2) :=
    nr_le_int (by fun_prop) (by norm_num) ((ae_particle (volume.ae_ne R) i).mono fun x hx => by
      --> x : Config 4;  hx : x i ≠ R
      --> ⊢ (lapOf i (FF R k m) x * a x) ^ 2 ≤ 80 ^ 2 * (1 / ‖x i - R‖ ^ 2 * a x ^ 2)
      grw [mul_pow, ← sq_abs, FF_lap, (le_div_iff₀ (norm_sub_pos_iff.2 hx)).2 (ff_lap k)]; /-> ⊢ (80 / ‖x i - R‖) ^ 2 * a x ^ 2 ≤ 80 ^ 2 * (1 / ‖x i - R‖ ^ 2 * a x ^ 2) -/ exact le_of_eq (by ring))
  have h3 : √(∫ x, 1/‖x i-R‖^2*a x^2) ≤ 2*pj a i := Real.sqrt_le_iff.2 ⟨by linarith [pj0 a i], by linarith [pj_sq a i, hardy_nucleus ha i R]⟩
  refine (nr_add (Test.decays₂ (by fun_prop)) (Test.decays₂ (by unfold lapOf; fun_prop))).trans ?_
  --> ⊢ ((nr fun x => …) + nr fun x => …) ≤ 144 * pj a i
  rw [nr_cm, abs_of_pos (by norm_num)]; /-> ⊢ (… + 1 / 2 * nr fun x => lapOf i (FF R k m) x * a x) ≤ 144 * pj a i -/ linarith
def mF (R k m) (a : C → ℝ) (x : C) := FF R k m x*a x
@[fun_prop] lemma test_mF (ha : Test a) : Test (mF R k m a) := by unfold mF; /-> ⊢ Test fun x => FF R k m x * a x -/ fun_prop
lemma FF8 (hm : |m| ≤ 4) (x) : |FF R k m x| ≤ 8 := by linarith [@FF_abs R k m x]
lemma nr_mF (hm : |m| ≤ 4) (ha : Test a) : nr (mF R k m a) ≤ 8*nr a := nr_mul ha.decays₂ (FF8 hm)
lemma pj_mF (hm : |m| ≤ 4) (ha : Test a) (j) : pj (mF R k m a) j ≤ 10*pj a j := by
  apply le_of_sq_le_sq _ (by linarith [pj0 a j])
  --> ⊢ pj (mF R k m a) j ^ 2 ≤ (10 * pj a j) ^ 2
  have : ∫ x, gradSqOf j (mF R k m a) x ≤ ∫ x, (80*gradSqOf j a x+5*(1/‖x j-R‖^2*a x^2)) := by
    refine integral_mono_ae (Test.integrable (by fun_prop)) (by fun_prop) ((ae_particle (volume.ae_ne R) j).mono fun x hx => ?_)
    --> x : Config 4;  hx : x j ≠ R
    --> ⊢ gradSqOf j (mF R k m a) x ≤ (fun x => 80 * gradSqOf j a x + 5 * (1 / ‖x j - R‖ ^ 2 * a x ^ 2)) x
    have h1 := (@FF_grad R k m j x).trans (pow_le_pow_left₀ sA0 ((le_div_iff₀' (norm_sub_pos_iff.2 hx)).2 (sA_le (by norm_num)).1) 2)
    --> h1 : gradSqOf j (FF R k m) x ≤ (1 / ‖x j - R‖) ^ 2
    rw [div_pow, one_pow] at h1
    --> h1 : gradSqOf j (FF R k m) x ≤ 1 / ‖x j - R‖ ^ 2
    beta_reduce; grw [← h1]; unfold mF
    --> ⊢ gradSqOf j (fun x => FF R k m x * a x) x ≤ 80 * gradSqOf j a x + 5 * (gradSqOf j (FF R k m) x * a x ^ 2)
    simp only [gradSqOf, sum_mul, mul_sum, ← sum_add_distrib, pdm (FF_sm R k m) ha]
    --> ⊢ ∑ x_1, (pd (unitOf j x_1) (FF R k m) x * a x + FF R k m x * pd (unitOf j x_1) a x) ^ 2 ≤ ∑ x_1, (80 * pd (unitOf j x_1) a x ^ 2 + 5 * (pd (unitOf j x_1) (FF R k m) x ^ 2 * a x ^ 2))
    refine sum_le_sum fun l _ => ?_
    --> l : Fin 3;  x✝ : l ∈ univ
    --> ⊢ (pd (unitOf j l) (FF R k m) x * a x + FF R k m x * pd (unitOf j l) a x) ^ 2 ≤ 80 * pd (unitOf j l) a x ^ 2 + 5 * (pd (unitOf j l) (FF R k m) x ^ 2 * a x ^ 2)
    have : FF R k m x^2 ≤ 8^2 := by grw [← sq_abs, FF8 hm]
    linarith [mul_le_mul_of_nonneg_right this (sq_nonneg (pd (unitOf j l) a x)), sq_nonneg (4*pd (unitOf j l) (FF R k m) x*a x-FF R k m x*pd (unitOf j l) a x)]
  rw [integral_add (by fun_prop) (by fun_prop), integral_const_mul, integral_const_mul] at this
  --> this : … ≤ (80 * ∫ (a_1 : Config 4), gradSqOf j a a_1) + 5 * ∫ (a_1 : Config 4), 1 / ‖a_1 j - R‖ ^ 2 * a a_1 ^ 2
  rw [mul_pow, pj_sq, pj_sq]; /-> ⊢ ∫ (x : Config 4), gradSqOf j (mF R k m a) x ≤ 10 ^ 2 * ∫ (x : Config 4), gradSqOf j a x -/ linarith [hardy_nucleus ha j R]
lemma pd_le {N} {u : Config N → ℝ} (hu : Test u) (j k) : nr (pd (unitOf j k) u) ≤ √(∫ x, gradSqOf j u x) := by
  apply Real.le_sqrt_of_sq_le; rw [grad_sum hu]
  --> ⊢ nr (pd (unitOf j k) u) ^ 2 ≤ ∑ k, nr (pd (unitOf j k) u) ^ 2
  exact single_le_sum (f:=fun k => nr (pd (unitOf j k) u)^2) (fun _ _ => sq_nonneg _) (mem_univ k)
structure Ok (u : C → ℝ) (c : ℝ) : Prop where
  t : Test u
  a : An u
  b : Bd u c
lemma Ok.mono (h : Ok u c) (l : c ≤ m := by norm_num) : Ok u m := ⟨h.t,h.a,h.b.mono l⟩
lemma Ok.mul (h : Ok u c) (hm : |m| ≤ 4) : Ok (mF R k m u) (20*c) :=
  ⟨test_mF h.t, fun i j n x => by simp [mF, FF, h.a i j n, Equiv.sum_comp (Equiv.swap i j) fun l => ff R k (x l)],
  (nr_mF hm h.t).trans (by linarith [h.b.1, nr0 u]), fun j l => (pd_le (test_mF h.t) j l).trans ((pj_mF hm h.t j).trans (by linarith [h.b.pj h.t j]))⟩
lemma uncert (ha : Test a) (j) : ∫ x, pd (unit k) (ff R k) (x j)*a x^2 ≤ 2*nr (mF R k m a)*nr (pd (unitOf j k) a) := by
  have h := Test.by_parts (g:=fun x => a x*a x) (by fun_prop) ((FF_sm R k m).of_le (by simp)) (unitOf j k)
  --> h : ∫ (x : C), FF R k m x * pd (unitOf j k) (fun x => a x * a x) x = -∫ (x : C), pd (unitOf j k) (FF R k m) x * (a x * a x)
  have e : ∫ x, FF R k m x*pd (unitOf j k) (fun x => a x*a x) x = 2*ip (mF R k m a) (pd (unitOf j k) a) := by
    rw [ip, ← integral_const_mul]; congr 1; ext; rw [pdm ha.smooth ha, mF]; /-> x✝ : C  ⊢ FF R k m x✝ * (pd (unitOf j k) a x✝ * a x✝ + a x✝ * pd (unitOf j k) a x✝) = 2 * (FF R k m x✝ * a x✝ * pd (unitOf j k) a x✝) -/ ring
  rw [e] at h; simp only [FF_pd, ← sq] at h
  --> h : 2 * ip (mF R k m a) (pd (unitOf j k) a) = -∫ (x : C), pd (unit k) (ff R k) (x j) * a x ^ 2
  linarith [neg_le_of_abs_le (cs (mF R k m a) (pd (unitOf j k) a) (test_mF ha).decays₂)]
lemma endgame (ha : Test a) (n : nr a = 1) (hE : ∑ j, pj a j^2/2+24.949 ≤ 10*∑ j, ∫ x, 1/‖x j-R‖*a x^2)
    (h : ∀ k, ∃ m, nr (mF R k m a) ≤ 0.0956+0.00264*G a) : False := by
  have G0 := G0 a
  --> G0 : 0 ≤ G a
  have t (j) : 2*(∫ x, 1/‖x j-R‖*a x^2)-0.425/16*pj a j^2-0.5 ≤ 2*(0.0956+0.00264*G a)*(1.7321*pj a j) := by
    have i (k) : Integrable fun x : C => pd (unit k) (ff R k) (x j)*a x^2 := Test.integrable (by simp only [ff_pd]; /-> k : Fin 3  ⊢ Test fun x => ((if True then 1 else 0) * al 1 R (x j) - ((x j).ofLp k - R.ofLp k) * ((x j).ofLp k - R.ofLp k) * al 3 R (x j)) * a x ^ 2 -/ fun_prop)
    have h1 : ∫ x, (2*(1/‖x j-R‖*a x^2)-0.425/64*(1/‖x j-R‖^2*a x^2)-0.5*a x^2) ≤ ∫ x, ∑ k, pd (unit k) (ff R k) (x j)*a x^2 :=
      imono (fun x => by grw [← sum_mul, ← ff_div]; linarith) (by fun_prop) (integrable_finsetSum _ fun k _ => i k)
    rw [integral_finsetSum _ fun k _ => i k] at h1
    --> h1 : … ≤ ∑ i, ∫ (a_1 : C), pd (unit i) (ff R i) (a_1 j) * a a_1 ^ 2
    simp (disch := fun_prop) only [integral_sub, integral_const_mul, ← nr_sq, n] at h1
    --> h1 : ((2 * ∫ (a_1 : C), 1 / ‖a_1 j - R‖ * a a_1 ^ 2) - 0.425 / 64 * ∫ (a_1 : C), 1 / ‖a_1 j - R‖ ^ 2 * a a_1 ^ 2) - 0.5 * 1 ^ 2 ≤ …
    have h2 (k) : ∫ x, pd (unit k) (ff R k) (x j)*a x^2 ≤ 2*(0.0956+0.00264*G a)*nr (pd (unitOf j k) a) := by
      obtain ⟨m,hm⟩ := h k
      --> m : ℝ;  hm : nr (mF R k m a) ≤ 956e-4 + 264e-5 * G a
      have := nr0 (pd (unitOf j k) a)
      --> this : 0 ≤ nr (pd (unitOf j k) a)
      grw [← hm]; /-> ⊢ ∫ (x : C), pd (unit k) (ff R k) (x j) * a x ^ 2 ≤ 2 * nr (mF R k m a) * nr (pd (unitOf j k) a) -/ exact uncert ha j
    have h3 : ∑ k, nr (pd (unitOf j k) a) ≤ 1.7321*pj a j := by
      apply le_of_sq_le_sq _ (by linarith [pj0 a j])
      --> ⊢ (∑ k, nr (pd (unitOf j k) a)) ^ 2 ≤ (1.7321 * pj a j) ^ 2
      grw [sq_sum_le_card_mul_sum_sq, ← grad_sum ha, ← pj_sq]; simp; /-> ⊢ 3 * pj a j ^ 2 ≤ (1.7321 * pj a j) ^ 2 -/ nlinarith
    grw [sum_le_sum fun k _ => h2 k, ← mul_sum, h3] at h1
    --> h1 : … ≤ 2 * (956e-4 + 264e-5 * G a) * (1.7321 * pj a j)
    linarith [hardy_nucleus ha j R, pj_sq a j]
  have q : G a^2 ≤ 4*∑ j, pj a j^2 := by simpa [G] using sq_sum_le_card_mul_sum_sq (s:=univ) (f:=pj a)
  have t := sum_le_sum (s:=univ) fun j _ => t j
  --> t : ∑ i, ((2 * ∫ (x : C), 1 / ‖x i - R‖ * a x ^ 2) - 0.425 / 16 * pj a i ^ 2 - 0.5) ≤ ∑ i, 2 * (956e-4 + 264e-5 * G a) * (1.7321 * pj a i)
  simp only [sum_sub_distrib, ← mul_sum] at t
  --> t : (2 * ∑ i, ∫ (x : C), 1 / ‖x i - R‖ * a x ^ 2) - 0.425 / 16 * ∑ i, pj a i ^ 2 - ∑ x, 0.5 ≤ 2 * (956e-4 + 264e-5 * G a) * (1.7321 * ∑ i, pj a i)
  rw [← G, Fin.sum_const, nsmul_eq_mul] at t; rw [← sum_div] at hE
  --> hE : (∑ i, pj a i ^ 2) / 2 + 24.949 ≤ 10 * ∑ j, ∫ (x : C), 1 / ‖x j - R‖ * a x ^ 2
  --> t : … - ↑4 * 0.5 ≤ 2 * (956e-4 + 264e-5 * G a) * (1.7321 * G a)
  push_cast at t
  --> t : … - 4 * 0.5 ≤ …
  nlinarith [sq_nonneg (G a-18)]
structure Near (V : C → ℝ) (ψ : P → ℝ) : Prop where
  t : Test ψ
  s : tr ψ = ψ
  n : nr ψ = 1
  a : ∀ v, An (M ψ v)
  b : ∀ i k, nr (pd (unitOf i k,0) ψ) ≤ 60
  e : ∀ u v, Ok u 1e6 → Ok v 1e6 → |A V u (M ψ v)+A V v (M ψ u)+Z ψ u v| ≤ 1e-30
lemma Near.ok (h : Near V ψ) (hv : Test v) (l : nr v ≤ c) : Ok (M ψ v) (60*c) := by
  have := nr0 v
  --> this : 0 ≤ nr v
  refine ⟨test_M h.t hv.weight, h.a v, ?_, fun i k => ?_⟩
  --> ⊢ nr (M ψ v) ≤ 60 * c
  · grw [nr_M h.t hv, h.n]; /-> ⊢ 1 * nr v ≤ 60 * c -/ linarith
  --> i : Fin 4;  k : Fin 3  ⊢ nr (pd (unitOf i k) (M ψ v)) ≤ 60 * c
  · grw [pd_M h.t hv.weight, nr_M (h.t.pd _) hv, h.b, l]
lemma d2W (hu : Test u) (hv : Test v) : Decays₂ fun p => W p*tp u v p := w2_W.mul_rapid (test_tp hu hv).rapid
lemma Z_le (hψ : Test ψ) (hu : Test u) (hv : Test v) : |Z ψ u v| ≤ 8*G v*nr u*nr ψ :=
  (cs _ _ (d2W hu hv)).trans (mul_le_mul_of_nonneg_right (hardyW hu hv) (nr0 _))
set_option maxHeartbeats 2000000 in
theorem core (hV : Weight₂ V) (lo : ∀ a, Test a → nr a = 1 → ∃ R, 24.95-10*∑ j, ∫ x : C, 1/‖x j-R‖*a x^2 ≤ ∫ x, V x*a x^2)
    (h : Near V ψ) (hv : Test v) : ip v (M ψ v) ≤ (1-2.01e-15)*nr v^2 := by
  by_contra! con
  --> con : (1 - 201e-17) * nr v ^ 2 < ip v (M ψ v)  ⊢ False
  have hψ := h.t
  --> hψ : Test ψ
  obtain ⟨K,K0,hK⟩ := A_small hV hψ
  --> K : ℝ;  K0 : K > 0;  hK : ∀ (u v : C → ℝ), Test u → Test v → Bd u 1e6 → |A V u (M ψ v)| ≤ K * nr v
  obtain ⟨c,u,w,c0,c1,hu,hw,nu,nw,na,ea⟩ := eig hψ h.s h.n (by norm_num) (by positivity : 0 < min (1e-30) (1e-30/K)) hv con
  --> c : ℝ;  u w : C → ℝ;  c0 : 1 - 201e-17 ≤ c;  c1 : c ≤ 1;  hu : Test u;  hw : Test w;  nu : nr u ≤ 2
  --> nw : nr w ≤ min 1e-30 (1e-30 / K);  na : nr (M ψ u) = 1;  ea : M ψ (M ψ u) = c • M ψ u + M ψ w
  have oa := h.ok hu nu
  --> oa : Ok (M ψ u) (60 * 2)
  generalize eu : M ψ u = a at *
  --> a : C → ℝ;  eu : M ψ u = a;  na : nr a = 1;  ea : M ψ a = c • a + M ψ w;  oa : Ok a (60 * 2)
  have ha := oa.t
  --> ha : Test a
  have cp : 0 < c := by linarith
  have c9 : 0.999 ≤ c := by linarith
  have g0 := G0 a
  --> g0 : 0 ≤ G a
  have g1 : G a ≤ 960 := (sum_le_sum fun j _ => oa.b.pj ha j).trans (by norm_num)
  rw [le_min_iff, le_div_iff₀' K0] at nw
  --> nw : nr w ≤ 1e-30 ∧ K * nr w ≤ 1e-30
  obtain ⟨ρ,eρ⟩ : ∃ ρ, ρ = ψ+(-c) • tp a a := ⟨_,rfl⟩
  have hρ : Test ρ := by rw [eρ]; /-> ⊢ Test (ψ + -c • tp a a) -/ fun_prop
  have nρ : nr ρ ≤ 6.345e-8 := by
    apply le_of_sq_le_sq _ (by norm_num)
    --> ⊢ nr ρ ^ 2 ≤ 6345e-11 ^ 2
    rw [eρ, nr_add_sq, ip_smul', nr_smul, nr_tp, ip_comm, ← ip_M, ea, ip_add', ip_smul', ip_self, na, h.n, abs_neg, abs_of_pos cp] <;> try fun_prop
    --> ⊢ 1 ^ 2 + 2 * (-c * (c * 1 ^ 2 + ip a (M ψ w))) + (c * (1 * 1)) ^ 2 ≤ 6345e-11 ^ 2
    have := neg_le_of_abs_le (cs a (M ψ w))
    --> this : -(nr a * nr (M ψ w)) ≤ ip a (M ψ w)
    have l := nr_M hψ hw
    --> l : nr (M ψ w) ≤ nr ψ * nr w
    rw [na] at this; rw [h.n] at l
    --> this : -(1 * nr (M ψ w)) ≤ ip a (M ψ w);  l : nr (M ψ w) ≤ 1 * nr w
    have : -1e-30 ≤ ip a (M ψ w) := by linarith
    nlinarith only [this, c0, c1, cp]
  have Mρ (e) (he : Test e) : M ψ e = (c*ip e a) • a+M ρ e := by
    ext x
    --> x : C  ⊢ M ψ e x = ((c * ip e a) • a + M ρ e) x
    have := ip_add' (slice_test hψ x).decays₂ (g:=(-c*a x) • a) (by fun_prop) he.decays₂
    --> this : ip e ((fun y => ψ (x, y)) + (-c * a x) • a) = (ip e fun y => ψ (x, y)) + ip e ((-c * a x) • a)
    rw [ip_smul'] at this
    --> this : ip e ((fun y => ψ (x, y)) + (-c * a x) • a) = (ip e fun y => ψ (x, y)) + -c * a x * ip e a
    have k : M ρ e x = M ψ e x+ -c*a x*ip e a := Eq.trans (by simp [M, ip, eρ, tp, mul_assoc]) this
    simp [k]; /-> ⊢ M ψ e x = c * ip e a * a x + (M ψ e x + -(c * a x * ip e a)) -/ ring
  have nM (e) (he : Test e) : nr (M ρ e) ≤ 6.345e-8*nr e := (nr_M hρ he).trans (mul_le_mul_of_nonneg_right nρ (nr0 _))
  have Zl (b) (hb : Test b) : c*(∫ p, W p*tp (fun x => b x*a x) (fun x => b x*a x) p)-8*G b*nr b*6.345e-8 ≤ Z ψ b b := by
    have l := Z_le hρ hb hb
    --> l : |Z ρ b b| ≤ 8 * G b * nr b * nr ρ
    have := G0 b; have := nr0 b
    --> this✝ : 0 ≤ G b;  this : 0 ≤ nr b
    grw [nρ] at l
    --> l : |Z ρ b b| ≤ 8 * G b * nr b * 6345e-11
    rw [Z, eρ, ip_add' hψ.decays₂ (by fun_prop) (d2W hb hb), ip_smul', ← Z] at l
    --> l : |Z ψ b b + -c * ip (fun p => W p * tp b b p) (tp a a)| ≤ 8 * G b * nr b * 6345e-11
    have : ∫ p, W p*tp (fun x => b x*a x) (fun x => b x*a x) p = ip (fun p => W p*tp b b p) (tp a a) := by
      unfold ip; congr 1; ext; simp only [tp]; /-> x✝ : P  ⊢ W x✝ * (b x✝.1 * a x✝.1 * (b x✝.2 * a x✝.2)) = W x✝ * (b x✝.1 * b x✝.2) * (a x✝.1 * a x✝.2) -/ ring
    rw [this]; /-> ⊢ c * ip (fun p => W p * tp b b p) (tp a a) - 8 * G b * nr b * 6345e-11 ≤ Z ψ b b -/ linarith [neg_le_of_abs_le l]
  have Ea (e) (he : Ok e 1e6) : |A V e (M ψ a)-c*A V e a| ≤ 1e-30 := by
    rw [A_comm, ea, A_lin hV ha (by fun_prop) he.t, A_comm V a, add_sub_cancel_left, A_comm]
    --> ⊢ |A V e (M ψ w)| ≤ 1e-30
    exact (hK e w he.t hw he.b).trans nw.2
  have Za (e) (he : Test e) : |Z ψ e a| ≤ 8*G a*nr e := by simpa [h.n] using Z_le hψ he ha
  have ⟨aa1,aa2⟩ : |c*A V a a| ≤ 4*G a+2e-30 ∧ A V a a ≤ 0.001 := by
    have h1 := abs_le.1 (h.e a a oa.mono oa.mono)
    --> h1 : -1e-30 ≤ A V a (M ψ a) + A V a (M ψ a) + Z ψ a a ∧ A V a (M ψ a) + A V a (M ψ a) + Z ψ a a ≤ 1e-30
    have h2 := abs_le.1 (Ea a oa.mono)
    --> h2 : -1e-30 ≤ A V a (M ψ a) - c * A V a a ∧ A V a (M ψ a) - c * A V a a ≤ 1e-30
    have h3 := abs_le.1 (Za a ha)
    --> h3 : -(8 * G a * nr a) ≤ Z ψ a a ∧ Z ψ a a ≤ 8 * G a * nr a
    have h4 := Zl a ha
    --> h4 : (c * ∫ (p : P), W p * tp (fun x => a x * a x) (fun x => a x * a x) p) - 8 * G a * nr a * 6345e-11 ≤ Z ψ a a
    have : 0 ≤ c*∫ p, W p*tp (fun x => a x*a x) (fun x => a x*a x) p := by simp only [W, tp, ← sq]; /-> ⊢ 0 ≤ c * ∫ (p : P), (∑ i, ∑ j, 1 / ‖p.1 i - p.2 j‖) * (a p.1 ^ 2 * a p.2 ^ 2) -/ positivity
    rw [na] at h3 h4
    --> h3 : -(8 * G a * 1) ≤ Z ψ a a ∧ Z ψ a a ≤ 8 * G a * 1
    --> h4 : (c * ∫ (p : P), W p * tp (fun x => a x * a x) (fun x => a x * a x) p) - 8 * G a * 1 * 6345e-11 ≤ Z ψ a a
    exact ⟨abs_le.2 ⟨by linarith, by linarith⟩, le_of_mul_le_mul_left (by linarith) cp⟩
  have ind (n : ℕ) : ∀ e, Ok e 1e6 → nr e ≤ 100 → |A V e a| ≤ 12.1*G a*nr e+1e-27+2*K*0.6^n := by
    induction n with
    | zero =>
      --> ⊢ ∀ (e : C → ℝ), Ok e 1e6 → nr e ≤ 100 → |A V e a| ≤ 12.1 * G a * nr e + 1e-27 + 2 * K * 0.6 ^ 0
      intro e he _
      --> e : C → ℝ;  he : Ok e 1e6;  a✝ : nr e ≤ 100
      have := hK e u he.t hu he.b
      --> this : |A V e (M ψ u)| ≤ K * nr u
      grw [eu, nu] at this; /-> this : |A V e a| ≤ K * 2 -/ linarith [mul_nonneg g0 (nr0 e)]
    | succ n ih =>
      --> ih : ∀ (e : C → ℝ), Ok e 1e6 → nr e ≤ 100 → |A V e a| ≤ 12.1 * G a * nr e + 1e-27 + 2 * K * 0.6 ^ n
      --> ⊢ ∀ (e : C → ℝ), Ok e 1e6 → nr e ≤ 100 → |A V e a| ≤ 12.1 * G a * nr e + 1e-27 + 2 * K * 0.6 ^ (n + 1)
      intro e he ne
      --> e : C → ℝ;  he : Ok e 1e6;  ne : nr e ≤ 100
      have te := he.t; have e0 := nr0 e
      --> te : Test e;  e0 : 0 ≤ nr e
      have i : |ip e a| ≤ nr e := by simpa [na] using cs e a
      have o : Ok (M ρ e+M ρ e) 1e6 := by
        have q : M ρ e+M ρ e = M ψ ((2:ℝ) • (e+(-(c*ip e a)) • u)) := by
          rw [M_smul, M_add hψ te (by fun_prop), M_smul, eu, Mρ e te]; /-> ⊢ M ρ e + M ρ e = 2 • ((c * ip e a) • a + M ρ e + -(c * ip e a) • a) -/ module
        rw [q]; refine (h.ok (c:=600) (by fun_prop) ?_).mono
        --> ⊢ nr (2 • (e + -(c * ip e a) • u)) ≤ 600
        have : nr (e+(-(c*ip e a)) • u) ≤ _ := nr_add (by fun_prop) (by fun_prop)
        --> this : nr (e + -(c * ip e a) • u) ≤ nr e + nr (-(c * ip e a) • u)
        grw [nr_smul, this, nr_smul, nu, abs_neg, abs_mul, abs_of_pos cp, c1, i, ne]; /-> ⊢ |2| * (100 + 1 * 100 * 2) ≤ 600 -/ norm_num
      have n2 : nr (M ρ e+M ρ e) ≤ 1e-6*nr e := (nr_add (f:=M ρ e) (g:=M ρ e) (by fun_prop) (by fun_prop)).trans (by linarith [nM e te])
      have h0 := ih _ o (by linarith)
      --> h0 : |A V (M ρ e + M ρ e) a| ≤ 12.1 * G a * nr (M ρ e + M ρ e) + 1e-27 + 2 * K * 0.6 ^ n
      have tm := test_M hρ te.weight
      --> tm : Test (M ρ e)
      have l := A_lin (c:=1) hV tm tm ha
      --> l : A V (1 • M ρ e + M ρ e) a = 1 * A V (M ρ e) a + A V (M ρ e) a
      rw [one_smul] at l
      --> l : A V (M ρ e + M ρ e) a = 1 * A V (M ρ e) a + A V (M ρ e) a
      grw [n2, l] at h0
      --> h0 : |1 * A V (M ρ e) a + A V (M ρ e) a| ≤ 12.1 * G a * (1e-6 * nr e) + 1e-27 + 2 * K * 0.6 ^ n
      have h1 := h.e e a he oa.mono
      --> h1 : |A V e (M ψ a) + A V a (M ψ e) + Z ψ e a| ≤ 1e-30
      rw [A_comm V a, Mρ e te, A_lin hV ha tm ha] at h1
      --> h1 : |A V e (M ψ a) + (c * ip e a * A V a a + A V (M ρ e) a) + Z ψ e a| ≤ 1e-30
      have h2 := Ea e he
      --> h2 : |A V e (M ψ a) - c * A V e a| ≤ 1e-30
      have h3 := Za e te
      --> h3 : |Z ψ e a| ≤ 8 * G a * nr e
      have h4 : |ip e a*(c*A V a a)| ≤ nr e*(4*G a+2e-30) := by grw [abs_mul, i, aa1]
      have h5 : |c*A V e a| ≤ 12.01*G a*nr e+8e-28+K*0.6^n := by
        rw [abs_le] at h0 h1 h2 h3 h4 ⊢
        --> h0 : -(12.1 * G a * (1e-6 * nr e) + 1e-27 + 2 * K * 0.6 ^ n) ≤ 1 * A V (M ρ e) a + A V (M ρ e) a ∧ 1 * A V (M ρ e) a + A V (M ρ e) a ≤ …
        --> h1 : -1e-30 ≤ … ∧ A V e (M ψ a) + (c * ip e a * A V a a + A V (M ρ e) a) + Z ψ e a ≤ 1e-30
        --> h2 : -1e-30 ≤ A V e (M ψ a) - c * A V e a ∧ A V e (M ψ a) - c * A V e a ≤ 1e-30
        --> h3 : -(8 * G a * nr e) ≤ Z ψ e a ∧ Z ψ e a ≤ 8 * G a * nr e
        --> h4 : -(nr e * (4 * G a + 2e-30)) ≤ ip e a * (c * A V a a) ∧ ip e a * (c * A V a a) ≤ nr e * (4 * G a + 2e-30)
        --> ⊢ -(12.01 * G a * nr e + 8e-28 + K * 0.6 ^ n) ≤ c * A V e a ∧ c * A V e a ≤ …
        constructor <;> linarith [mul_nonneg g0 e0]
      grw [abs_mul, abs_of_pos cp, ← c9] at h5
      --> h5 : 0.999 * |A V e a| ≤ 12.01 * G a * nr e + 8e-28 + K * 0.6 ^ n
      rw [pow_succ]; /-> ⊢ |A V e a| ≤ 12.1 * G a * nr e + 1e-27 + 2 * K * (0.6 ^ n * 0.6) -/ linarith [mul_nonneg g0 e0, (by positivity : 0 ≤ K*0.6^n)]
  obtain ⟨n,hn⟩ := exists_pow_lt_of_lt_one (by positivity : 0<1e-27/K) (by norm_num : (0.6:ℝ)<1)
  --> n : ℕ;  hn : 0.6 ^ n < 1e-27 / K
  rw [lt_div_iff₀ K0] at hn
  --> hn : 0.6 ^ n * K < 1e-27
  obtain ⟨R,hR⟩ := lo a ha na
  --> R : Space;  hR : 24.95 - 10 * ∑ j, ∫ (x : C), 1 / ‖x j - R‖ * a x ^ 2 ≤ ∫ (x : C), V x * a x ^ 2
  refine endgame (R:=R) ha na ?_ fun k => ?_
  --> ⊢ ∑ j, pj a j ^ 2 / 2 + 24.949 ≤ 10 * ∑ j, ∫ (x : C), 1 / ‖x j - R‖ * a x ^ 2
  · simp only [A, ip_self, ← sum_div, ← grad_sum ha, ← pj_sq, ← sq] at aa2 ⊢; /-> aa2 : (∑ i, pj a i ^ 2) / 2 + ∫ (x : C), V x * a x ^ 2 ≤ 1e-3  ⊢ (∑ i, pj a i ^ 2) / 2 + 24.949 ≤ 10 * ∑ j, ∫ (x : C), 1 / ‖x j - R‖ * a x ^ 2 -/ linarith
  --> k : Fin 3  ⊢ ∃ m, nr (mF R k m a) ≤ 956e-4 + 264e-5 * G a
  obtain ⟨m,em⟩ : ∃ m, m = ip (mF R k 0 a) a := ⟨_,rfl⟩
  have t0 := (@test_mF a 0 R k ha).decays₂
  --> t0 : Decays₂ (mF R k 0 a)
  have hm : |m| ≤ 4 := by
    grw [em, cs _ a t0, na, mul_one]
    --> ⊢ nr (mF R k 0 a) ≤ 4
    exact (nr_mul ha.decays₂ (FF_abs k 0)).trans (by simp [na])
  use m
  --> ⊢ nr (mF R k m a) ≤ 956e-4 + 264e-5 * G a
  have ob : Ok (mF R k m a) _ := oa.mul hm
  --> ob : Ok (mF R k m a) (20 * (60 * 2))
  have nb : nr (mF R k m a) ≤ 8 := by simpa [na] using nr_mF hm ha
  have gb : G (mF R k m a) ≤ 10*G a := by rw [G, G, mul_sum]; /-> ⊢ ∑ j, pj (mF R k m a) j ≤ ∑ i, 10 * pj a i -/ exact sum_le_sum fun j _ => pj_mF hm ha j
  have eb : mF R k m a = mF R k 0 a+(-m) • a := by ext; simp [mF, FF]; /-> x✝ : C  ⊢ (∑ j, ff R k (x✝ j) - m) * a x✝ = (∑ j, ff R k (x✝ j)) * a x✝ + -(m * a x✝) -/ ring
  have am (d) (hd : Test d) : A V (mF R k m a) d = A V (mF R k m d) a-ip (PF (FF R k m) a) d := A_mul (FF_sm R k m) ha hd
  generalize mF R k m a = b at *
  --> b : C → (fun x => ℝ) k;  ob : Ok b (20 * (60 * 2));  nb : nr b ≤ 8;  gb : G b ≤ 10 * G a
  --> eb : b = mF R k 0 a + -m • a
  --> am : ∀ (d : C → ℝ), Test d → A V b d = A V (mF R k m d) a - ip (PF (FF R k m) a) d
  --> ⊢ nr b ≤ 956e-4 + 264e-5 * G a
  have hb := ob.t; have b0 := nr0 b
  --> hb : Test b;  b0 : 0 ≤ nr b
  have ba : ip b a = 0 := by rw [eb, ip_add t0 (by fun_prop) ha.decays₂, ip_smul, ip_self, na, ← em]; /-> ⊢ m + -m * 1 ^ 2 = 0 -/ ring
  have bb : ∫ x, FF R k 0 x*(b x*a x) = nr b^2 := by
    rw [← ip_self]; conv_rhs => arg 1; rw [eb]
    --> ⊢ ∫ (x : C), FF R k 0 x * (b x * a x) = ip (mF R k 0 a + -m • a) b
    rw [ip_add t0 (by fun_prop) hb.decays₂, ip_smul, ip_comm a, ba]; /-> ⊢ ∫ (x : C), FF R k 0 x * (b x * a x) = ip (mF R k 0 a) b + -m * 0 -/ simp [ip, mF, mul_assoc, mul_comm (b _)]
  have nd : nr (M ψ b) ≤ 6.345e-8*nr b := by simpa [Mρ b hb, ba] using nM b hb
  have od := h.ok hb nb
  --> od : Ok (M ψ b) (60 * 8)
  have h1 := le_of_abs_le (h.e b b ob.mono ob.mono)
  --> h1 : A V b (M ψ b) + A V b (M ψ b) + Z ψ b b ≤ 1e-30
  generalize M ψ b = d at *
  --> d : C → ℝ;  nd : nr d ≤ 6345e-11 * nr b;  od : Ok d (60 * 8)
  --> h1 : A V b d + A V b d + Z ψ b b ≤ 1e-30
  have ne : nr (mF R k m d) ≤ _ := nr_mF hm od.t
  --> ne : nr (mF R k m d) ≤ 8 * nr d
  have h2 := ind n (mF R k m d) (od.mul hm).mono (by linarith)
  --> h2 : |A V (mF R k m d) a| ≤ 12.1 * G a * nr (mF R k m d) + 1e-27 + 2 * K * 0.6 ^ n
  grw [ne, nd] at h2
  --> h2 : |A V (mF R k m d) a| ≤ 12.1 * G a * (8 * (6345e-11 * nr b)) + 1e-27 + 2 * K * 0.6 ^ n
  have h3 := le_of_abs_le (cs (PF (FF R k m) a) d (Test.decays₂ (by unfold PF lapOf; fun_prop)) od.t.decays₂)
  --> h3 : ip (PF (FF R k m) a) d ≤ nr (PF (FF R k m) a) * nr d
  have := nr0 d
  --> this : 0 ≤ nr d
  grw [PF_le ha, nd] at h3
  --> h3 : ip (PF (FF R k m) a) d ≤ 144 * G a * (6345e-11 * nr b)
  have h4 := Zl b hb
  --> h4 : (c * ∫ (p : P), W p * tp (fun x => b x * a x) (fun x => b x * a x) p) - 8 * G b * nr b * 6345e-11 ≤ Z ψ b b
  grw [← coul (by fun_prop) R k, bb, ← c9, gb] at h4
  --> h4 : 0.999 * (0.22 * (nr b ^ 2) ^ 2) - 8 * (10 * G a) * nr b * 6345e-11 ≤ Z ψ b b
  have fin : nr b^4 ≤ 1.622e-4*G a*nr b+1e-25 := by linarith [neg_le_of_abs_le h2, am d od.t, mul_nonneg g0 b0]
  by_contra! l
  --> l : 956e-4 + 264e-5 * G a < nr b  ⊢ False
  have f2 : nr b^3 ≤ 1.622e-4*G a+1e-20 := le_of_mul_le_mul_left (a:=nr b) (by linarith) (by linarith)
  linarith [mul_nonneg (by linarith : 0 ≤ nr b+0.2866) (sq_nonneg (nr b-0.1433))]
end CH
end
end

-- Module Up
def Up.Facts : Prop :=
  (∀ «p» : ℕ, «p» < (27 : ℕ) → ((0 : ℝ) < (Numerics.«ex» «p»))) ∧
  (∀ «i» : ℕ, «i» < (4 : ℕ) → ((0 : ℝ) < (Numerics.«tW» «i» «i»))) ∧
  (((∑ «p» ∈ Finset.range (27 : ℕ), (∑ «q» ∈ Finset.range (27 : ℕ), (((Numerics.«tP» «p» «q») + (Numerics.«tP» «p» «q»)) * (Numerics.«tH» «p» «q»)))) + ((∑ «p» ∈ Finset.range (27 : ℕ), (∑ «q» ∈ Finset.range (27 : ℕ), (∑ «r» ∈ Finset.range (27 : ℕ), (∑ «s» ∈ Finset.range (27 : ℕ), ((((((Numerics.«tP» «p» «q») + (Numerics.«tP» «p» «q»)) * ((Numerics.«tP» «r» «s») + (Numerics.«tP» «r» «s»))) - ((Numerics.«tP» «p» «s») * (Numerics.«tP» «q» «r»))) - ((Numerics.«tP» «p» «s») * (Numerics.«tP» «q» «r»))) * (Numerics.«tG» «p» «q» «r» «s»)))))) / (2 : ℝ))) < (-(49.9 : ℝ))) ∧
  True
section
noncomputable section
namespace CH
open QM Numerics Finset
def bas (p : ℕ) := gto (ex p) (.toLp 2 fun k : Fin 3 => ce p k) 0
lemma nuc_eq : nuclei = nucleiOf 5 nZ nX := rfl
lemma upper (h : Up.Facts) : (molecule 8 4 nuclei).groundEnergy < nuclearRepulsion nuclei - 49.9 := by
  obtain ⟨h1,h2,h3⟩ := h
  --> h1 : ∀ p < 27, 0 < ex p;  h2 : ∀ i < 4, 0 < tW i i
  --> h3 : ∑ p ∈ range 27, ∑ q ∈ range 27, (tP p q + tP p q) * tH p q + (∑ p ∈ range 27, ∑ q ∈ range 27, ∑ r ∈ range 27, ∑ s ∈ range 27, ((tP p q + tP p q) * (tP r s + tP r s) - tP p s * tP q r - tP p s * tP q r) * tG p q r s) / 2 < -49.9 ∧ True
  have hb : ∀ p<27, Trial (bas p) := fun p hp => by have := h1 p hp; unfold bas; /-> p : ℕ;  hp : p < 27;  this : 0 < ex p  ⊢ Trial (gto (ex p) (WithLp.toLp 2 fun k => ce p ↑k) 0) -/ fun_prop (disch := assumption)
  have pp {p q} (hp : p<27) (hq : q<27) := add_pos (h1 p hp) (h1 q hq)
  --> pp : ∀ {p q : ℕ}, p < 27 → q < 27 → 0 < ex p + ex q
  have ho : Orbitals 4 (combine 27 bas tU) := orbitals_of_gramSchmidt hb tS co tW
    (fun p hp q hq => by rw [bas, bas, gto_overlap (pp hp hq), tS, Finset.prod_range]; /-> p : ℕ;  hp : p < 27;  q : ℕ;  hq : q < 27  ⊢ ∏ k, qm_overlap (ex p) ((WithLp.toLp 2 fun k => ce p ↑k).ofLp k) (0 k) (ex q) ((WithLp.toLp 2 fun k => ce q ↑k).ofLp k) (0 k) = ∏ i, so p q ↑i -/ rfl)
    (fun j _ i _ => by rw [tW]) (fun i p => by rw [tU]) h2
  obtain ⟨a,b,c⟩ := occupy_spec (N:=8) ho ho rfl
  --> a : Trial (occupy 8 4 (combine 27 bas tU) (combine 27 bas tU))
  --> b : Pauli 4 (occupy 8 4 (combine 27 bas tU) (combine 27 bas tU))
  --> c : ∫ (x : Config 8), occupy 8 4 (combine 27 bas tU) (combine 27 bas tU) x ^ 2 = 1
  apply (regular_molecule 8 4 nuclei).groundEnergy_lt ((smoothable_pauli 4).admits a b)
  --> ⊢ (molecule 8 4 nuclei).energy (occupy 8 4 (combine 27 bas tU) (combine 27 bas tU)) < (nuclearRepulsion nuclei - 49.9) * ∫ (x : Config 8), occupy 8 4 (combine 27 bas tU) (combine 27 bas tU) x ^ 2
  rw [c, ← form_self, (elements_molecule 8 4 nuclei).density hb (P:=tP) (Q:=tP) ho ho rfl (fun _ _ => rfl) (fun _ _ => rfl)]
  have e1 : ∀ p ∈ range 27, ∀ q ∈ range 27, form₁ (fun y => -(nuclei.map fun n => n.1 / ‖y - n.2‖).sum) (bas p) (bas q) = tH p q := by
    intro p hp q hq
    --> p : ℕ;  hp : p ∈ range 27;  q : ℕ;  hq : q ∈ range 27
    rw [mem_range] at hp hq
    --> hp : p < 27;  hq : q < 27
    have := hb p hp; have := hb q hq
    --> this✝ : Trial (bas p);  this : Trial (bas q)
    rw [form₁_eq (by fun_prop) ‹_› ‹_›, tH, sub_eq_add_neg]
    --> ⊢ ∑ k, (∫ (x : Space), pd (unit k) (bas p) x * pd (unit k) (bas q) x) / 2 + ∫ (x : Space), -(List.map (fun n => n.1 / ‖x - n.2‖) nuclei).sum * (bas p x * bas q x) = (∑ k ∈ range 3, tT p q k) / 2 + -∑ a ∈ range 5, nZ a * tV p q a
    congr 1
    --> ⊢ ∑ k, (∫ (x : Space), pd (unit k) (bas p) x * pd (unit k) (bas q) x) / 2 = (∑ k ∈ range 3, tT p q k) / 2
    · simp only [Finset.sum_range, bas, gto_slopes (pp hp hq), tT, Finset.prod_range, Fin.val_inj, sum_div]; /-> ⊢ ∑ x, (∏ x_1, if x_1 = x then qm_slopes (ex p) (ce p ↑x_1) (0 x_1) (ex q) (ce q ↑x_1) (0 x_1) else qm_overlap (ex p) (ce p ↑x_1) (0 x_1) (ex q) (ce q ↑x_1) (0 x_1)) / 2 = ∑ i, (∏ x, if x = i then qm_slopes (ex p) (ce p ↑x) 0 (ex q) (ce q ↑x) 0 else so p q ↑x) / 2 -/ rfl
    --> ⊢ … = -∑ a ∈ range 5, nZ a * tV p q a
    · simp only [nuc_eq, sum_nucleiOf, neg_mul, integral_neg, sum_mul]
      --> ⊢ -∫ (a : Space), ∑ i ∈ range 5, nZ i / ‖a - !₂[nX i 0, nX i 1, nX i 2]‖ * (bas p a * bas q a) = -∑ a ∈ range 5, nZ a * tV p q a
      rw [integral_finsetSum _ (by intros; /-> a✝ : i✝ ∈ range 5  ⊢ Integrable (fun a => nZ i✝ / ‖a - !₂[nX i✝ 0, nX i✝ 1, nX i✝ 2]‖ * (bas p a * bas q a)) volume -/ fun_prop)]
      --> ⊢ -∑ i ∈ range 5, ∫ (a : Space), … = -∑ a ∈ range 5, nZ a * tV p q a
      congr 1; refine sum_congr rfl fun a _ => ?_
      --> a : ℕ;  x✝ : a ∈ range 5
      --> ⊢ ∫ (a_1 : Space), nZ a / ‖a_1 - !₂[nX a 0, nX a 1, nX a 2]‖ * (bas p a_1 * bas q a_1) = nZ a * tV p q a
      simp only [div_eq_mul_one_div (nZ a), mul_assoc, integral_const_mul]
      --> ⊢ nZ a * ∫ (a_1 : Space), 1 / ‖a_1 - !₂[nX a 0, nX a 1, nX a 2]‖ * (bas p a_1 * bas q a_1) = nZ a * tV p q a
      rw [bas, bas, gto_coulomb (pp hp hq)]
      --> ⊢ nZ a * (2 * Real.pi / (ex p + ex q) * hermiteSum (ex p) (WithLp.toLp 2 fun k => ce p ↑k) 0 (ex q) (WithLp.toLp 2 fun k => ce q ↑k) 0 fun t => hermiteCoulomb 0 (ex p + ex q) t (productCentre (ex p) (WithLp.toLp 2 fun k => ce p ↑k) (ex q) (WithLp.toLp 2 fun k => ce q ↑k) - !₂[nX a 0, nX a 1, nX a 2])) = nZ a * tV p q a
      simp only [hermiteSum, Pi.zero_apply, zero_add, sum_range_one, hermiteCoulomb_eq]; rfl
  have e2 : ∀ p ∈ range 27, ∀ q ∈ range 27, ∀ r ∈ range 27, ∀ s ∈ range 27, ∫ y, ∫ z, (bas p*bas q) y*(bas r*bas s) z/‖y-z‖ = tG p q r s := by
    simp only [mem_range]
    --> ⊢ ∀ p < 27, ∀ q < 27, ∀ r < 27, ∀ s < 27, …
    intro p hp q hq r hr s hs
    --> p : ℕ;  hp : p < 27;  q : ℕ;  hq : q < 27;  r : ℕ;  hr : r < 27;  s : ℕ;  hs : s < 27
    simp only [Pi.mul_apply, bas, gto_repulsion (pp hp hq) (pp hr hs), hermiteSum, Pi.zero_apply, zero_add, sum_range_one, hermiteCoulomb_eq, Matrix.cons_val, pow_zero, one_mul]; rfl
  simp +contextual only [e1,e2]
  --> ⊢ nuclearRepulsion nuclei + ∑ x ∈ range 27, ∑ x_1 ∈ range 27, (tP x x_1 + tP x x_1) * tH x x_1 + (∑ x ∈ range 27, ∑ x_1 ∈ range 27, ∑ x_2 ∈ range 27, ∑ x_3 ∈ range 27, ((tP x x_1 + tP x x_1) * (tP x_2 x_3 + tP x_2 x_3) - tP x x_3 * tP x_1 x_2 - tP x x_3 * tP x_1 x_2) * tG x x_1 x_2 x_3) / 2 < (nuclearRepulsion nuclei - 49.9) * 1
  linarith
end CH
end
end

-- Module Main
theorem Facts.Up (h : _root_.Facts) : Up.Facts :=
  ⟨h.1, h.2.1, h.2.2.1, trivial⟩
section
noncomputable section
namespace CH
open QM Finset
variable {u v : C → ℝ} {φ ψ : P → ℝ} {c : ℝ}
abbrev iL (i : Fin 4) : Fin 8 := Fin.castAdd 4 i
abbrev iR (i : Fin 4) : Fin 8 := Fin.natAdd 4 i
def jn : P ≃L[ℝ] Config 8 := LinearEquiv.toContinuousLinearEquiv
  { toFun p := ![p.1 0,p.1 1,p.1 2,p.1 3,p.2 0,p.2 1,p.2 2,p.2 3]
    invFun x := (fun i => x (iL i), fun i => x (iR i))
    map_add' p q := by simp
    map_smul' c p := by simp
    left_inv p := by apply Prod.ext <;> funext i <;> fin_cases i <;> rfl
    right_inv x := by funext i; fin_cases i <;> rfl }
lemma jn_eq (p : P) : jn p = ![p.1 0,p.1 1,p.1 2,p.1 3,p.2 0,p.2 1,p.2 2,p.2 3] := rfl
lemma jn_s (x) : jn.symm x = (fun i => x (iL i), fun i => x (iR i)) := rfl
lemma jn_l (p i) : jn p (iL i) = p.1 i := by fin_cases i <;> rfl
lemma jn_r (p i) : jn p (iR i) = p.2 i := by fin_cases i <;> rfl
lemma lr (i j) : iL i ≠ iR j := by revert i j; /-> ⊢ ∀ (i j : Fin 4), iL i ≠ iR j -/ decide
lemma sum8 (f : Fin 8 → ℝ) : ∑ i, f i = ∑ i, f (iL i)+∑ i, f (iR i) := Fin.sum_univ_add (a:=4) (b:=4) f
def lf (ψ : P → ℝ) (x : Config 8) := ψ (jn.symm x)
lemma int_lf (f : P → ℝ) : ∫ x, lf f x = ∫ p, f p :=
  (((volume_measurePreserving_piCongrLeft (fun _ : Fin 8 => Space) (finSumFinEquiv (m:=4) (n:=4))).symm).trans
    (volume_measurePreserving_sumPiEquivProdPi fun _ => Space)).integral_comp' f
lemma int_jn (f : Config 8 → ℝ) : ∫ x, f x = ∫ p, f (jn p) := by rw [← int_lf]; /-> ⊢ ∫ (x : Config 8), f x = ∫ (x : Config 8), lf (fun p => f (jn p)) x -/ simp [lf]
lemma nr_lf : nr (lf ψ) = nr ψ := congrArg Real.sqrt (int_lf (ψ ·^2))
lemma ip_lf : ip (lf φ) (lf ψ) = ip φ ψ := int_lf fun p => φ p*ψ p
lemma test_lf (h : Test ψ) : Test (lf ψ) := ⟨h.smooth.comp jn.symm.contDiff, h.compact.comp_homeomorph jn.symm.toHomeomorph⟩
lemma pd_lf (e) : pd e (lf ψ) = lf (pd (jn.symm e) ψ) := by ext x; unfold lf; /-> x : Config 8  ⊢ pd e (fun x => ψ (jn.symm x)) x = pd (jn.symm e) ψ (jn.symm x) -/ simpa using pd_affine jn.symm 0 ψ e x
lemma pd_L (i k) : pd (unitOf (iL i) k) (lf ψ) = lf (pd (unitOf i k,0) ψ) := by
  rw [pd_lf, jn_s]; /-> ⊢ lf (pd (fun i_1 => unitOf (iL i) k (iL i_1), fun i_1 => unitOf (iL i) k (iR i_1)) ψ) = lf (pd (unitOf i k, 0) ψ) -/ congr 3 <;> funext j <;> fin_cases i <;> fin_cases j <;> rfl
lemma pd_R (i k) : pd (unitOf (iR i) k) (lf ψ) = lf (tr (pd (unitOf i k,0) (tr ψ))) := by
  have : jn.symm (unitOf (iR i) k) = (0,unitOf i k) := by rw [jn_s]; /-> ⊢ (fun i_1 => unitOf (iR i) k (iL i_1), fun i_1 => unitOf (iR i) k (iR i_1)) = (0, unitOf i k) -/ congr 1 <;> funext j <;> fin_cases i <;> fin_cases j <;> rfl
  rw [pd_lf, this]; congr 1; ext p; unfold tr
  --> p : P  ⊢ pd (0, unitOf i k) ψ p = pd (unitOf i k, 0) (fun p => ψ (Prod.swap p)) (Prod.swap p)
  simpa using (pd_affine (.prodComm ℝ C C) 0 ψ (unitOf i k,0) p.swap).symm
def An2 (ψ : P → ℝ) := (∀ y, An fun x => ψ (x,y)) ∧ ∀ x, An fun y => ψ (x,y)
lemma pauli_lf : Pauli 4 (lf ψ) ↔ An2 ψ := by
  have s : ∀ i j l, Equiv.swap (iL i) (iL j) (iL l) = iL (Equiv.swap i j l) ∧ Equiv.swap (iL i) (iL j) (iR l) = iR l ∧
    Equiv.swap (iR i) (iR j) (iR l) = iR (Equiv.swap i j l) ∧ Equiv.swap (iR i) (iR j) (iL l) = iL l := by decide
  constructor
  --> ⊢ Pauli 4 (lf ψ) → An2 ψ
  · refine fun h => ⟨fun y i j n x => ?_, fun x i j n y => ?_⟩
    --> h : Pauli 4 (lf ψ);  y : C;  i j : Fin 4;  n : i ≠ j;  x : Fin 4 → Space
    --> ⊢ (fun x => ψ (x, y)) (x ∘ ⇑(Equiv.swap i j)) = -(fun x => ψ (x, y)) x
    · simpa only [lf, jn_s, Function.comp_def, s, jn_l, jn_r] using h (iL i) (iL j) (by revert i j; decide) (by simp) (jn (x,y))
    --> h : Pauli 4 (lf ψ);  x : C;  i j : Fin 4;  n : i ≠ j;  y : Fin 4 → Space
    --> ⊢ (fun y => ψ (x, y)) (y ∘ ⇑(Equiv.swap i j)) = -(fun y => ψ (x, y)) y
    · simpa only [lf, jn_s, Function.comp_def, s, jn_l, jn_r] using h (iR i) (iR j) (by revert i j; decide) (by simp) (jn (x,y))
  --> ⊢ An2 ψ → Pauli 4 (lf ψ)
  · intro h i j n e x
    --> h : An2 ψ;  i j : Fin 8;  n : i ≠ j;  e : ↑i < 4 ↔ ↑j < 4;  x : Fin 8 → Space
    --> ⊢ lf ψ (x ∘ ⇑(Equiv.swap i j)) = -lf ψ x
    obtain ⟨a,b,m,⟨rfl,rfl⟩|⟨rfl,rfl⟩⟩ : ∃ a b, a ≠ b ∧ (i=iL a ∧ j=iL b ∨ i=iR a ∧ j=iR b) := by revert i j; /-> ⊢ ∀ (i j : Fin 8), i ≠ j → (↑i < 4 ↔ ↑j < 4) → ∃ a b, a ≠ b ∧ (i = iL a ∧ j = iL b ∨ i = iR a ∧ j = iR b) -/ decide
    --> ⊢ lf ψ (x ∘ ⇑(Equiv.swap (iL a) (iL b))) = -lf ψ x
    · simp only [lf, jn_s, Function.comp_def, s]; /-> ⊢ ψ (fun i => x (iL ((Equiv.swap a b) i)), fun i => x (iR i)) = -ψ (fun i => x (iL i), fun i => x (iR i)) -/ exact h.1 _ a b m fun i => x (iL i)
    --> ⊢ lf ψ (x ∘ ⇑(Equiv.swap (iR a) (iR b))) = -lf ψ x
    · simp only [lf, jn_s, Function.comp_def, s]; /-> ⊢ ψ (fun i => x (iL i), fun i => x (iR ((Equiv.swap a b) i))) = -ψ (fun i => x (iL i), fun i => x (iR i)) -/ exact h.2 _ a b m fun i => x (iR i)
lemma An2.lin (h : An2 φ) (k : An2 ψ) (a b : ℝ) : An2 (a • φ+b • ψ) :=
  ⟨fun y i j n x => by have := h.1 y i j n x; have := k.1 y i j n x; simp_all; /-> n : ¬i = j;  this✝ : φ (x ∘ ⇑(Equiv.swap i j), y) = -φ (x, y);  this : ψ (x ∘ ⇑(Equiv.swap i j), y) = -ψ (x, y)  ⊢ -(a * φ (x, y)) + -(b * ψ (x, y)) = -(b * ψ (x, y)) + -(a * φ (x, y)) -/ ring,
   fun y i j n x => by have := h.2 y i j n x; have := k.2 y i j n x; simp_all; /-> n : ¬i = j;  this✝ : φ (y, x ∘ ⇑(Equiv.swap i j)) = -φ (y, x);  this : ψ (y, x ∘ ⇑(Equiv.swap i j)) = -ψ (y, x)  ⊢ -(a * φ (y, x)) + -(b * ψ (y, x)) = -(b * ψ (y, x)) + -(a * φ (y, x)) -/ ring⟩
abbrev SS := molecule 8 4 nuclei
lemma reg : Regular SS := regular_molecule _ _ _
def VV (x : C) := coulomb nuclei x+(nuclearRepulsion nuclei-SS.groundEnergy)/2
lemma wV : Weight₂ VV := by unfold VV; /-> ⊢ Weight₂ fun x => coulomb nuclei x + (nuclearRepulsion nuclei - SS.groundEnergy) / 2 -/ fun_prop
lemma pot (p : P) : SS.potential (jn p) = VV p.1+VV p.2+W p+SS.groundEnergy := by
  rw [← W_sw]
  --> ⊢ SS.potential (jn p) = VV p.1 + VV p.2 + W (Prod.swap p) + SS.groundEnergy
  simp only [SS, molecule, VV, W, coulomb, ← filter_gt_eq_Iio, sum_filter, Fin.sum_univ_eight, Fin.sum_univ_four]
  simp [jn_eq]; ring
def Q (f g : Config 8 → ℝ) := form SS f g-SS.groundEnergy*∫ x, f x*g x
def q (φ ψ : P → ℝ) := Q (lf φ) (lf ψ)
def qh (φ ψ : P → ℝ) := ∑ i, ∑ k, ip (pd (unitOf i k,0) φ) (pd (unitOf i k,0) ψ)/2+∫ p : P, VV p.1*(φ p*ψ p)
lemma q_eq (h : Test φ) (k : Test ψ) : q φ ψ = qh φ ψ+qh (tr φ) (tr ψ)+ip (fun p => W p*φ p) ψ := by
  have w1 : Weight₂ fun p : P => VV p.1 := wV.comp Onto.fst
  have w2 : Weight₂ fun p : P => VV p.2 := wV.comp Onto.snd
  have r : Rapid fun p => φ p*ψ p := by fun_prop
  have i {f} (h : Weight₂ f) := (h.mul_rapid r).decays.integrable
  --> i : ∀ {f : P → ℝ}, Weight₂ f → Integrable (fun x => f x * (φ x * ψ x)) volume
  have e : ∫ x, SS.potential x*(lf φ x*lf ψ x) = (∫ p : P, VV p.1*(φ p*ψ p))+(∫ p : P, VV p.1*(tr φ p*tr ψ p))+ip (fun p => W p*φ p) ψ+SS.groundEnergy*ip φ ψ := by
    rw [int_jn, ← int_sw fun p => VV p.1*(tr φ p*tr ψ p)]
    --> ⊢ ∫ (p : P), SS.potential (jn p) * (lf φ (jn p) * lf ψ (jn p)) = ((∫ (p : P), VV p.1 * (φ p * ψ p)) + ∫ (p : P), VV (Prod.swap p).1 * (tr φ (Prod.swap p) * tr ψ (Prod.swap p))) + ip (fun p => W p * φ p) ψ + SS.groundEnergy * ip φ ψ
    simp only [pot, lf, tr, ip, jn.symm_apply_apply, add_mul, mul_assoc, Prod.swap_swap, Prod.fst_swap]
    --> ⊢ ∫ (p : P), VV p.1 * (φ p * ψ p) + VV p.2 * (φ p * ψ p) + W p * (φ p * ψ p) + SS.groundEnergy * (φ p * ψ p) = (((∫ (p : P), VV p.1 * (φ p * ψ p)) + ∫ (p : P), VV p.2 * (φ p * ψ p)) + ∫ (x : P), W x * (φ x * ψ x)) + SS.groundEnergy * ∫ (x : P), φ x * ψ x
    rw [integral_add (((i w1).fun_add (i w2)).fun_add (i w2_W)) (by fun_prop), integral_add ((i w1).fun_add (i w2)) (i w2_W), integral_add (i w1) (i w2), integral_const_mul]
  have m (i) : SS.mass i = 1 := rfl
  rw [q, Q, form_eq reg.weight (test_lf h).trial (test_lf k).trial, e, sum8]
  simp only [← ip.eq_1 (pd _ _) (pd _ _), ← ip.eq_1 (lf φ) (lf ψ)]
  --> ⊢ ∑ x, ∑ x_1, ip (pd (unitOf (iL x) x_1) (lf φ)) (pd (unitOf (iL x) x_1) (lf ψ)) / (2 * SS.mass (iL x)) + ∑ x, ∑ x_1, ip (pd (unitOf (iR x) x_1) (lf φ)) (pd (unitOf (iR x) x_1) (lf ψ)) / (2 * SS.mass (iR x)) + (((∫ (p : P), VV p.1 * (φ p * ψ p)) + ∫ (p : P), VV p.1 * (tr φ p * tr ψ p)) + ip (fun p => W p * φ p) ψ + SS.groundEnergy * ip φ ψ) - SS.groundEnergy * ip (lf φ) (lf ψ) = …
  simp only [pd_L, pd_R, ip_lf, ip_tr, m, mul_one, qh]; ring
lemma q_comm (φ ψ) : q φ ψ = q ψ φ := by unfold q Q; rw [form_comm]; /-> ⊢ form SS (lf ψ) (lf φ) - SS.groundEnergy * ∫ (x : Config 8), lf φ x * lf ψ x = form SS (lf ψ) (lf φ) - SS.groundEnergy * ∫ (x : Config 8), lf ψ x * lf φ x -/ simp only [mul_comm]
lemma q_sm : q (c • φ) ψ = c*q φ ψ := by
  change Q (fun x => c*lf φ x) _ = _
  --> ⊢ Q (fun x => c * lf φ x) (lf ψ) = c * q φ ψ
  simp only [q, Q, form_const_mul, mul_assoc, integral_const_mul]; /-> ⊢ c * form SS (lf φ) (lf ψ) - SS.groundEnergy * (c * ∫ (a : Config 8), lf φ a * lf ψ a) = c * (form SS (lf φ) (lf ψ) - SS.groundEnergy * ∫ (x : Config 8), lf φ x * lf ψ x) -/ ring
lemma q_sm' : q ψ (c • φ) = c*q ψ φ := by rw [q_comm, q_sm, q_comm]
lemma q_add {χ} (h : Test φ) (k : Test ψ) (l : Test χ) : q (φ+ψ) χ = q φ χ+q ψ χ := by
  change form SS (fun x => lf φ x+lf ψ x) _-_*ip (lf φ+lf ψ) _ = _
  --> ⊢ form SS (fun x => lf φ x + lf ψ x) (lf χ) - SS.groundEnergy * ip (lf φ + lf ψ) (lf χ) = q φ χ + q ψ χ
  rw [form_add reg.weight (test_lf h).trial (test_lf k).trial (test_lf l).trial, ip_add (test_lf h).decays₂ (test_lf k).decays₂ (test_lf l).decays₂]
  --> ⊢ form SS (lf φ) (lf χ) + form SS (lf ψ) (lf χ) - SS.groundEnergy * (ip (lf φ) (lf χ) + ip (lf ψ) (lf χ)) = q φ χ + q ψ χ
  simp only [q, Q, ip]; /-> ⊢ … - SS.groundEnergy * ((∫ (x : Config 8), lf φ x * lf χ x) + ∫ (x : Config 8), lf ψ x * lf χ x) = (form SS (lf φ) (lf χ) - SS.groundEnergy * ∫ (x : Config 8), lf φ x * lf χ x) + (form SS (lf ψ) (lf χ) - SS.groundEnergy * ∫ (x : Config 8), lf ψ x * lf χ x) -/ ring
lemma q_ex (h : Test φ) (k : Test ψ) (c : ℝ) : q (φ+c • ψ) (φ+c • ψ) = q φ φ+2*c*q φ ψ+c^2*q ψ ψ := by
  rw [q_add, q_sm, q_comm φ, q_comm ψ, q_add, q_add, q_sm, q_sm, q_comm ψ φ] <;> try fun_prop
  --> ⊢ q φ φ + c * q φ ψ + c * (q φ ψ + c * q ψ ψ) = q φ φ + 2 * c * q φ ψ + c ^ 2 * q ψ ψ
  ring
lemma q_self : q ψ ψ = SS.energy (lf ψ)-SS.groundEnergy*nr ψ^2 := by rw [q, Q, form_self, ← nr_lf, ← ip_self]; /-> ⊢ SS.energy (lf ψ) - SS.groundEnergy * ∫ (x : Config 8), lf ψ x * lf ψ x = SS.energy (lf ψ) - SS.groundEnergy * ip (lf ψ) (lf ψ) -/ rfl
lemma q0 (h : Test ψ) (a : An2 ψ) : 0 ≤ q ψ ψ := by
  rw [q_self, ← nr_lf, nr_sq, sub_nonneg]; /-> ⊢ SS.groundEnergy * ∫ (x : Config 8), lf ψ x ^ 2 ≤ SS.energy (lf ψ) -/ exact reg.le_groundEnergy_iff.1 le_rfl _ (test_lf h) (pauli_lf.2 a)
lemma q_tr (h : Test ψ) : q (tr ψ) (tr ψ) = q ψ ψ := by
  rw [q_eq h h, q_eq (test_tr h) (test_tr h), add_comm (qh _ _), ← ip_tr]; congr 2; ext p; /-> p : P  ⊢ tr (fun p => W p * tr ψ p) p = W p * ψ p -/ simp [tr, W_sw]
lemma centre {N} {a : Config N → ℝ} (h : Test a) : ∃ R, -10*∑ j, ∫ x, 1/‖x j-R‖*a x^2 ≤ ∫ x, coulomb nuclei x*a x^2 := by
  have l (Z : ℕ → ℝ) (X : ℕ → Space) (e : nuclei = (List.range 5).map fun n => (Z n,X n)) : -∑ n ∈ range 5, Z n*∑ j, ∫ x, 1/‖x j-X n‖*a x^2 ≤ ∫ x, coulomb nuclei x*a x^2 := by
    have : ∫ x, -∑ n ∈ range 5, Z n*∑ j, 1/‖x j-X n‖*a x^2 ≤ ∫ x, coulomb nuclei x*a x^2 := imono fun x => by
      --> x : Config N  ⊢ -∑ n ∈ range 5, Z n * ∑ j, 1 / ‖x j - X n‖ * a x ^ 2 ≤ coulomb nuclei x * a x ^ 2
      simp only [← sum_mul, ← mul_assoc, ← neg_mul]; gcongr
      --> ⊢ -∑ i ∈ range 5, Z i * ∑ i_1, 1 / ‖x i_1 - X i‖ ≤ coulomb nuclei x
      simp only [mul_sum, mul_one_div]
      --> ⊢ -∑ x_1 ∈ range 5, ∑ x_2, Z x_1 / ‖x x_2 - X x_1‖ ≤ coulomb nuclei x
      rw [sum_comm, ← sum_neg_distrib]; refine sum_le_sum fun j _ => ?_
      --> j : Fin N;  x✝ : j ∈ univ
      --> ⊢ -∑ x_1 ∈ range 5, Z x_1 / ‖x j - X x_1‖ ≤ ∑ j_1 < j, 1 / ‖x j - x j_1‖ - (List.map (fun n => n.1 / ‖x j - n.2‖) nuclei).sum
      rw [e, List.map_map, sub_eq_add_neg]; /-> ⊢ … ≤ ∑ j_1 < j, 1 / ‖x j - x j_1‖ + -(List.map ((fun n => n.1 / ‖x j - n.2‖) ∘ fun n => (Z n, X n)) (List.range 5)).sum -/ exact le_add_of_nonneg_left (by positivity)
    simpa (disch := intros; fun_prop) only [integral_neg, integral_finsetSum, integral_const_mul] using this
  obtain ⟨X,e⟩ : ∃ X : ℕ → Space, nuclei = (List.range 5).map fun n => (Numerics.nZ n,X n) := ⟨_,nuc_eq⟩
  have := l _ X e
  --> this : -∑ n ∈ range 5, Numerics.nZ n * ∑ j, ∫ (x : Config N), 1 / ‖x j - X n‖ * a x ^ 2 ≤ ∫ (x : Fin N → Space), coulomb nuclei x * a x ^ 2
  by_contra! k
  --> k : ∀ (R : Space), ∫ (x : Fin N → Space), coulomb nuclei x * a x ^ 2 < -10 * ∑ j, ∫ (x : Config N), 1 / ‖x j - R‖ * a x ^ 2
  --> ⊢ False
  simp [sum_range_succ, Numerics.nZ] at this k
  --> this : -∑ x, ∫ (x_1 : Config N), ‖x_1 x - X 1‖⁻¹ * a x_1 ^ 2 ≤ (∑ x, ∫ (x_1 : Config N), ‖x_1 x - X 2‖⁻¹ * a x_1 ^ 2) + ((∑ x, ∫ (x_1 : Config N), ‖x_1 x - X 3‖⁻¹ * a x_1 ^ 2) + ((∑ x, ∫ (x_1 : Config N), ‖x_1 x - X 4‖⁻¹ * a x_1 ^ 2) + …)) + 6 * ∑ x, ∫ (x_1 : Config N), ‖x_1 x - X 0‖⁻¹ * a x_1 ^ 2
  --> k : ∀ (R : Space), … < -(10 * ∑ x, ∫ (x_1 : Config N), ‖x_1 x - R‖⁻¹ * a x_1 ^ 2)
  linarith [k (X 0), k (X 1), k (X 2), k (X 3), k (X 4)]
lemma int_c {N} {a : Config N → ℝ} (h : Test a) (c : ℝ) : ∫ x, (coulomb nuclei x+c)*a x^2 = (∫ x, coulomb nuclei x*a x^2)+c*nr a^2 := by
  simp only [add_mul]; /-> ⊢ ∫ (x : Fin N → Space), coulomb nuclei x * a x ^ 2 + c * a x ^ 2 = … -/ rw [integral_add (by fun_prop) (by fun_prop), integral_const_mul, nr_sq]
lemma kin (U : Up.Facts) (h : Test ψ) (n : nr ψ = 1) (e : q ψ ψ ≤ 1) (i k) : nr (pd (unitOf i k,0) ψ) ≤ 60 := by
  have t := test_lf h
  --> t : Test (lf ψ)
  obtain ⟨R,hR⟩ := centre t
  --> R : Space
  --> hR : -10 * ∑ j, ∫ (x : Config 8), 1 / ‖x j - R‖ * lf ψ x ^ 2 ≤ ∫ (x : Fin 8 → Space), coulomb nuclei x * lf ψ x ^ 2
  have p : ∫ x, SS.potential x*lf ψ x^2 = _ := int_c t _
  --> p : ∫ (x : Fin 8 → Space), SS.potential x * lf ψ x ^ 2 = (∫ (x : Fin 8 → Space), coulomb nuclei x * lf ψ x ^ 2) + nuclearRepulsion nuclei * nr (lf ψ) ^ 2
  rw [q_self, energy_eq reg.weight t.trial, p, nr_lf, n] at e
  --> e : ∑ i, (∫ (x : Config 8), gradSqOf i (lf ψ) x) / (2 * SS.mass i) + ((∫ (x : Fin 8 → Space), coulomb nuclei x * lf ψ x ^ 2) + nuclearRepulsion nuclei * 1 ^ 2) - SS.groundEnergy * 1 ^ 2 ≤ 1
  have l := sum_le_sum (s:=univ) fun j _ => coulomb_nucleus_le t j R 20
  --> l : ∑ i, 2 * 20 * ∫ (x : Config 8), 1 / ‖x i - R‖ * lf ψ x ^ 2 ≤ ∑ i, ((∫ (x : Config 8), gradSqOf i (lf ψ) x) + 20 ^ 2 * ∫ (x : Config 8), lf ψ x ^ 2)
  simp only [sum_add_distrib, ← mul_sum, ← nr_sq, nr_lf, n, Fin.sum_const, nsmul_eq_mul] at l
  --> l : 2 * 20 * ∑ i, … ≤ (∑ x, ∫ (x_1 : Config 8), gradSqOf x (lf ψ) x_1) + 20 ^ 2 * (↑8 * 1 ^ 2)
  simp only [show ∀ i, SS.mass i = 1 from fun _ => rfl, ← sum_div] at e
  --> e : (∑ i, ∫ (x : Config 8), gradSqOf i (lf ψ) x) / (2 * 1) + … - SS.groundEnergy * 1 ^ 2 ≤ 1
  have := single_le_sum (f:=fun j => ∫ x, gradSqOf j (lf ψ) x) (fun _ _ => by unfold gradSqOf; positivity) (mem_univ (iL i))
  --> this : ∫ (x : Config 8), gradSqOf (iL i) (lf ψ) x ≤ ∑ x, ∫ (x_1 : Config 8), gradSqOf x (lf ψ) x_1
  rw [← nr_lf, ← pd_L]; refine (pd_le t _ _).trans (Real.sqrt_le_iff.2 ⟨by norm_num, ?_⟩)
  --> ⊢ ∫ (x : Config 8), gradSqOf (iL i) (lf ψ) x ≤ 60 ^ 2
  push_cast at l; /-> l : … ≤ … + 20 ^ 2 * (8 * 1 ^ 2) -/ linarith [upper U]
lemma q_bd : ∃ K>0, ∀ u v, Ok u 1e6 → Ok v 1e6 → q (tp u v) (tp u v) ≤ K := by
  have mi : Mild SS.potential := by change Mild fun x => coulomb nuclei x+nuclearRepulsion nuclei; fun_prop
  obtain ⟨K,hK⟩ := mi.small 1 one_pos
  --> K : ℝ
  --> hK : ∀ (ψ : Config 8 → ℝ), Test ψ → ∫ (x : Config 8), |SS.potential x| * ψ x ^ 2 ≤ (1 * ∑ i, ∫ (x : Config 8), gradSqOf i ψ x) + K * ∫ (x : Config 8), ψ x ^ 2
  refine ⟨1e26+|K-SS.groundEnergy| *1e12^2, by positivity, fun u v hu hv => ?_⟩
  --> u v : C → ℝ;  hu : Ok u 1e6;  hv : Ok v 1e6
  --> ⊢ q (tp u v) (tp u v) ≤ 1e26 + |K - SS.groundEnergy| * 1e12 ^ 2
  have t := test_lf (test_tp hu.t hv.t)
  --> t : Test (lf (tp u v))
  have b {u v} (a : nr u ≤ 1e6) (b : nr v ≤ 1e6) : nr (tp u v)^2 ≤ 1e12^2 := by
    have := nr0 u; have := nr0 v
    --> this✝ : 0 ≤ nr u;  this : 0 ≤ nr v
    grw [nr_tp, a, b]; /-> ⊢ (1e6 * 1e6) ^ 2 ≤ 1e12 ^ 2 -/ norm_num
  have g : ∑ i, ∫ x, gradSqOf i (lf (tp u v)) x ≤ 24e24 := by
    simp only [grad_sum t, sum8, pd_L, pd_R, tr_tp, pd_tp hu.t hv.t, pd_tp hv.t hu.t, nr_lf]
    --> ⊢ ∑ x, ∑ x_1, nr (tp (pd (unitOf x x_1) u) v) ^ 2 + ∑ x, ∑ x_1, nr (tp u (pd (unitOf x x_1) v)) ^ 2 ≤ 24e24
    refine (add_le_add (sum_le_sum fun i _ => sum_le_sum fun k _ => b (hu.b.2 i k) hv.b.1) (sum_le_sum fun i _ => sum_le_sum fun k _ => b hu.b.1 (hv.b.2 i k))).trans (by norm_num)
  have h1 := hK _ t
  --> h1 : ∫ (x : Config 8), |SS.potential x| * lf (tp u v) x ^ 2 ≤ (1 * ∑ i, ∫ (x : Config 8), gradSqOf i (lf (tp u v)) x) + K * ∫ (x : Config 8), lf (tp u v) x ^ 2
  have h2 {f V : Config 8 → ℝ} (h : Test f) (w : Weight V) : ∫ x, V x*f x^2 ≤ ∫ x, |V x| *f x^2 := imono fun x => by gcongr; /-> f V : Config 8 → ℝ;  h : Test f;  w : Weight V;  x : Config 8  ⊢ V x ≤ |V x| -/ exact le_abs_self _
  rw [← nr_sq, nr_lf] at h1
  --> h1 : … ≤ … + K * nr (tp u v) ^ 2
  rw [q_self, energy_eq reg.weight t.trial]
  --> ⊢ (∑ i, (∫ (x : Config 8), gradSqOf i (lf (tp u v)) x) / (2 * SS.mass i) + ∫ (x : Fin 8 → Space), SS.potential x * lf (tp u v) x ^ 2) - SS.groundEnergy * nr (tp u v) ^ 2 ≤ …
  simp only [show ∀ i, SS.mass i = 1 from fun _ => rfl, ← sum_div]
  --> ⊢ ((∑ i, ∫ (x : Config 8), gradSqOf i (lf (tp u v)) x) / (2 * 1) + …) - SS.groundEnergy * nr (tp u v) ^ 2 ≤ …
  linarith [h2 t reg.weight, mul_le_mul (le_abs_self (K-SS.groundEnergy)) (b hu.b.1 hv.b.1) (sq_nonneg _) (abs_nonneg _)]
lemma quadb (U : Up.Facts) : ∃ ε>0, ∀ ψ, Test ψ → An2 ψ → tr ψ = ψ → nr ψ = 1 → q ψ ψ ≤ ε → ∀ v, Test v → ip v (M ψ v) ≤ (1-2.01e-15)*nr v^2 := by
  obtain ⟨K,K0,hK⟩ := q_bd
  --> K : ℝ;  K0 : K > 0;  hK : ∀ (u v : C → ℝ), Ok u 1e6 → Ok v 1e6 → q (tp u v) (tp u v) ≤ K
  refine ⟨min 1 (1e-60/K), by positivity, fun ψ t a s n e v hv => ?_⟩
  --> ψ : P → ℝ;  t : Test ψ;  a : An2 ψ;  s : tr ψ = ψ;  n : nr ψ = 1;  e : q ψ ψ ≤ min 1 (1e-60 / K)
  --> v : C → ℝ;  hv : Test v
  rw [le_min_iff, le_div_iff₀ K0] at e
  --> e : q ψ ψ ≤ 1 ∧ q ψ ψ * K ≤ 1e-60
  refine core wV (fun a h n => (centre h).imp fun R l => ?_) ⟨t,s,n,fun v i j n x => ?_,kin U t n e.1,fun u v hu hv => ?_⟩ hv
  --> a : C → ℝ;  h : Test a;  n : nr a = 1;  R : Space
  --> l : -10 * ∑ j, ∫ (x : Config 4), 1 / ‖x j - R‖ * a x ^ 2 ≤ ∫ (x : Fin 4 → Space), coulomb nuclei x * a x ^ 2
  --> ⊢ 24.95 - 10 * ∑ j, ∫ (x : C), 1 / ‖x j - R‖ * a x ^ 2 ≤ ∫ (x : C), VV x * a x ^ 2
  · unfold VV; rw [int_c h, n]; /-> ⊢ … ≤ (∫ (x : Fin 4 → Space), coulomb nuclei x * a x ^ 2) + (nuclearRepulsion nuclei - SS.groundEnergy) / 2 * 1 ^ 2 -/ linarith [upper U]
  --> hv : Test v✝;  i j : Fin 4;  n : i ≠ j;  x : Fin 4 → Space
  --> ⊢ M ψ v (x ∘ ⇑(Equiv.swap i j)) = -M ψ v x
  · have k (y) := a.1 y i j n x
    --> k : ∀ (y : C), (fun x => ψ (x, y)) (x ∘ ⇑(Equiv.swap i j)) = -(fun x => ψ (x, y)) x
    simp_all only [M, mul_neg, integral_neg]
  --> hv✝ : Test v✝;  u : C → ℝ;  hu : Ok u 1e6;  hv : Ok v 1e6
  --> ⊢ |A VV u (M ψ v) + A VV v (M ψ u) + Z ψ u v| ≤ 1e-30
  have T := test_tp hu.t hv.t
  --> T : Test (tp u v)
  have E := q_eq T t
  --> E : q (tp u v) ψ = qh (tp u v) ψ + qh (tr (tp u v)) (tr ψ) + ip (fun p => W p * tp u v p) ψ
  rw [tr_tp, s, qh, qh, ← A_M wV t hu.t hv.t, ← A_M wV t hv.t hu.t] at E
  --> E : q (tp u v) ψ = A VV u (M ψ v) + A VV v (M ψ u) + ip (fun p => W p * tp u v p) ψ
  rw [Z, ← E]
  --> ⊢ |q (tp u v) ψ| ≤ 1e-30
  have a' : An2 (tp u v) := ⟨fun y i j n x => by simp [tp, hu.a i j n], fun y i j n x => by simp [tp, hv.a i j n]⟩
  have d := discrim_le_zero (a:=q ψ ψ) (b:=2*q (tp u v) ψ) (c:=K) fun c => by
    --> c : ℝ  ⊢ 0 ≤ q ψ ψ * (c * c) + 2 * q (tp u v) ψ * c + K
    have := q0 (ψ:=tp u v+c • ψ) (by fun_prop) (by simpa using a'.lin a 1 c)
    --> this : 0 ≤ q (tp u v + c • ψ) (tp u v + c • ψ)
    rw [q_ex T t] at this; /-> this : 0 ≤ q (tp u v) (tp u v) + 2 * c * q (tp u v) ψ + c ^ 2 * q ψ ψ -/ linarith [hK u v hu hv]
  --> d : discrim (q ψ ψ) (2 * q (tp u v) ψ) K ≤ 0
  exact abs_le_of_sq_le_sq (by unfold discrim at d; linarith) (by norm_num)
lemma sym_bd (t : Test ψ) (s : tr ψ = ψ) (c0 : 0<c) (h : ∀ v, Test v → |ip v (M ψ v)| ≤ c*nr v^2) (hu : MemLp u 2) (hv : MemLp v 2) : |ip (tp u v) ψ| ≤ c*(nr u*nr v) := by
  have tw := test_M t (Weight₂.of_memLp hv).weight
  --> tw : Test (M ψ v)
  have k (w) (hw : Test w) : nr (M ψ w) ≤ c*nr w := by
    have h1 := le_of_abs_le (h (M ψ w+c • w) (by fun_prop))
    --> h1 : ip (M ψ w + c • w) (M ψ (M ψ w + c • w)) ≤ c * nr (M ψ w + c • w) ^ 2
    have h2 := neg_le_of_abs_le (h (M ψ w+(-c) • w) (by fun_prop))
    --> h2 : -(c * nr (M ψ w + -c • w) ^ 2) ≤ ip (M ψ w + -c • w) (M ψ (M ψ w + -c • w))
    rw [← ip_self, M_add t (by fun_prop) (by fun_prop), M_smul] at h1 h2
    --> h1 : ip (M ψ w + c • w) (M ψ (M ψ w) + c • M ψ w) ≤ c * ip (M ψ w + c • w) (M ψ w + c • w)
    --> h2 : -(c * ip (M ψ w + -c • w) (M ψ w + -c • w)) ≤ ip (M ψ w + -c • w) (M ψ (M ψ w) + -c • M ψ w)
    simp (disch := fun_prop) only [ip_add, ip_add', ip_smul, ip_smul'] at h1 h2
    --> h1 : ip (M ψ w) (M ψ (M ψ w)) + c * ip w (M ψ (M ψ w)) + c * (ip (M ψ w) (M ψ w) + c * ip w (M ψ w)) ≤ c * (ip (M ψ w) (M ψ w) + c * ip w (M ψ w) + c * (ip (M ψ w) w + c * ip w w))
    --> h2 : -(c * (ip (M ψ w) (M ψ w) + -c * ip w (M ψ w) + -c * (ip (M ψ w) w + -c * ip w w))) ≤ ip (M ψ w) (M ψ (M ψ w)) + -c * ip w (M ψ (M ψ w)) + -c * (ip (M ψ w) (M ψ w) + -c * ip w (M ψ w))
    simp only [M_symm t s hw (test_M t hw.weight), ip_self] at h1 h2
    --> h1 : ip (M ψ w) (M ψ (M ψ w)) + c * nr (M ψ w) ^ 2 + c * (nr (M ψ w) ^ 2 + c * ip w (M ψ w)) ≤ c * (nr (M ψ w) ^ 2 + c * ip w (M ψ w) + c * (ip (M ψ w) w + c * nr w ^ 2))
    --> h2 : -(c * (nr (M ψ w) ^ 2 + -c * ip w (M ψ w) + -c * (ip (M ψ w) w + -c * nr w ^ 2))) ≤ ip (M ψ w) (M ψ (M ψ w)) + -c * nr (M ψ w) ^ 2 + -c * (nr (M ψ w) ^ 2 + -c * ip w (M ψ w))
    exact le_of_sq_le_sq (le_of_mul_le_mul_left (by linarith) c0) (mul_nonneg c0.le (nr0 _))
  have u0 := nr0 u; have v0 := nr0 v
  --> u0 : 0 ≤ nr u;  v0 : 0 ≤ nr v
  have l := le_of_abs_le (cs' hv (test_M t tw.weight).memLp)
  --> l : ip v (M ψ (M ψ v)) ≤ nr v * nr (M ψ (M ψ v))
  rw [ip_M' t hv tw.memLp, ← ip_tr, tr_tp, s, ← ip_M' t tw.memLp hv, ip_self] at l
  --> l : nr (M ψ v) ^ 2 ≤ nr v * nr (M ψ (M ψ v))
  grw [k _ tw] at l
  --> l : nr (M ψ v) ^ 2 ≤ nr v * (c * nr (M ψ v))
  have : nr (M ψ v) ≤ c*nr v := by nlinarith [mul_nonneg c0.le v0]
  grw [← ip_M' t hu hv, cs' hu tw.memLp, this]; /-> ⊢ nr u * (c * nr v) ≤ c * (nr u * nr v) -/ linarith
lemma anti_bd (t : Test ψ) (s : tr ψ = (-1:ℝ) • ψ) (n : nr ψ = 1) (hu : MemLp u 2) (hv : MemLp v 2) (m : nr u*nr v = 1) : ip (tp u v) ψ^2 ≤ 1/2 := by
  have a := mem_tp hu hv; have b := mem_tp hv hu
  --> a : MemLp (tp u v) 2 volume;  b : MemLp (tp v u) 2 volume
  have sb {f g h : P → ℝ} (a : MemLp f 2) (b : MemLp g 2) (c : MemLp h 2) : ip (f-g) h = ip h f-ip h g := by
    rw [ip_comm]; simp only [ip, Pi.sub_apply, mul_sub]; /-> ⊢ ∫ (x : P), h x * f x - h x * g x = (∫ (x : P), h x * f x) - ∫ (x : P), h x * g x -/ exact integral_sub (c.integrable_mul a) (c.integrable_mul b)
  have e := ip_tr (tp v u) ψ
  --> e : ip (tr (tp v u)) (tr ψ) = ip (tp v u) ψ
  rw [tr_tp, s, ip_smul'] at e
  --> e : -1 * ip (tp u v) ψ = ip (tp v u) ψ
  have l := pow_le_pow_left₀ (abs_nonneg _) (cs' (a.sub b) t.memLp) 2
  --> l : |ip (tp u v - tp v u) ψ| ^ 2 ≤ (nr (tp u v - tp v u) * nr ψ) ^ 2
  rw [sq_abs, n, mul_one, ← ip_self, sb a b (a.sub b), sb a b a, sb a b b, sb a b t.memLp] at l
  --> l : (ip ψ (tp u v) - ip ψ (tp v u)) ^ 2 ≤ ip (tp u v) (tp u v) - ip (tp u v) (tp v u) - (ip (tp v u) (tp u v) - ip (tp v u) (tp v u))
  simp only [ip_self, nr_tp, mul_comm (nr v), m, ip_comm ψ, ← e] at l
  --> l : (ip (tp u v) ψ - -1 * ip (tp u v) ψ) ^ 2 ≤ 1 ^ 2 - ip (tp u v) (tp v u) - (ip (tp v u) (tp u v) - 1 ^ 2)
  simp only [ip_tp, ip_comm v u] at l
  --> l : (ip (tp u v) ψ - -1 * ip (tp u v) ψ) ^ 2 ≤ 1 ^ 2 - ip u v * ip u v - (ip u v * ip u v - 1 ^ 2)
  nlinarith [sq_nonneg (ip u v)]
lemma det_le (c0 : 0 ≤ c) (h : ∀ u v, MemLp u 2 → MemLp v 2 → nr u*nr v = 1 → ip (tp u v) ψ^2 ≤ c) : determinantWeight 4 (lf ψ) ≤ c := by
  refine Real.sSup_le ?_ c0
  --> ⊢ ∀ x ∈ {w | ∃ φ, (∀ (j : Fin 8), MemLp (φ j) 2 volume) ∧ ∫ (x : Fin 8 → Space), determinant 4 φ x ^ 2 = 1 ∧ w = (∫ (x : Fin 8 → Space), determinant 4 φ x * lf ψ x) ^ 2}, x ≤ c
  rintro _ ⟨f,hf,n,rfl⟩
  --> f : Fin 8 → Space → ℝ;  hf : ∀ (j : Fin 8), MemLp (f j) 2 volume
  --> n : ∫ (x : Fin 8 → Space), determinant 4 f x ^ 2 = 1
  --> ⊢ (∫ (x : Fin 8 → Space), determinant 4 f x * lf ψ x) ^ 2 ≤ c
  let D (g : Fin 4 → Fin 8) (x : C) := (Matrix.of fun i j => f (g j) (x i)).det
  have e : determinant 4 f = lf (tp (D iL) (D iR)) := by
    ext x
    --> x : Fin 8 → Space  ⊢ determinant 4 f x = lf (tp (D iL) (D iR)) x
    rw [determinant, ← Matrix.det_submatrix_equiv_self (finSumFinEquiv (m:=4) (n:=4))]
    --> ⊢ ((Matrix.of fun i j => if ↑i < 4 ↔ ↑j < 4 then f j (x i) else 0).submatrix ⇑finSumFinEquiv ⇑finSumFinEquiv).det = lf (tp (D iL) (D iR)) x
    refine Eq.trans ?_ (Matrix.det_fromBlocks_zero₂₁ _ 0 _)
    --> ⊢ … = (Matrix.fromBlocks (Matrix.of fun i j => f (iL j) ((jn.symm x).1 i)) 0 0 (Matrix.of fun i j => f (iR j) ((jn.symm x).2 i))).det
    congr 1; /-> ⊢ … ⇑finSumFinEquiv ⇑finSumFinEquiv = Matrix.fromBlocks … 0 0 … -/ ext (i|i) (j|j) <;> fin_cases i <;> fin_cases j <;> rfl
  have m (g) : AEStronglyMeasurable (D g) := by
    simp only [D, Matrix.det_apply', Matrix.of_apply]
    --> ⊢ AEStronglyMeasurable (fun x => ∑ σ, ↑↑(Equiv.Perm.sign σ) * ∏ i, f (g i) (x (σ i))) volume
    exact Finset.aestronglyMeasurable_fun_sum _ fun s _ => .const_mul (Finset.aestronglyMeasurable_fun_prod _ fun i _ =>
      (hf _).1.comp_quasiMeasurePreserving (Measure.quasiMeasurePreserving_eval (fun _ : Fin 4 => (volume : Measure Space)) (s i))) _
  have n' : nr (determinant 4 f) = 1 := by simp [nr, n]
  rw [e, nr_lf, nr_tp] at n'
  --> n' : nr (D iL) * nr (D iR) = 1
  have l (g) (z : nr (D g) ≠ 0) : MemLp (D g) 2 := (memLp_two_iff_integrable_sq (m g)).2 (.of_integral_ne_zero fun k => z (by simp [nr, k]))
  rw [e, ← ip, ip_lf]
  --> ⊢ ip (tp (D iL) (D iR)) ψ ^ 2 ≤ c
  exact h _ _ (l _ (left_ne_zero_of_mul_eq_one n')) (l _ (right_ne_zero_of_mul_eq_one n')) n'
lemma An2.sm (a : An2 ψ) (c : ℝ) : An2 (c • ψ) := by simpa using a.lin a c 0
lemma ex_sym {ε : ℝ} (e : 0<ε) : ∃ ψ, Test ψ ∧ An2 ψ ∧ nr ψ = 1 ∧ q ψ ψ ≤ ε ∧ ∃ c : ℝ, (c=1 ∨ c= -1) ∧ tr ψ = c • ψ := by
  have := reg.neBot
  --> this : (nearGround SS).NeBot
  obtain ⟨f,⟨h1,h2,h3,h4⟩,l⟩ := (nearGround_state (lt_add_of_pos_right SS.groundEnergy e)).exists
  --> f : (Fin 8 → Space) → ℝ;  l : SS.energy f < SS.groundEnergy + ε;  h1 : ContDiff ℝ (↑⊤) f
  --> h2 : HasCompactSupport f;  h3 : SS.Allowed f;  h4 : ∫ (x : Fin 8 → Space), f x ^ 2 = 1
  obtain ⟨φ,t,rfl⟩ : ∃ φ, Test φ ∧ f = lf φ := ⟨f ∘ jn, ⟨h1.comp jn.contDiff, h2.comp_homeomorph jn.toHomeomorph⟩, by ext; /-> x✝ : Fin 8 → Space  ⊢ f x✝ = lf (f ∘ ⇑jn) x✝ -/ simp [lf]⟩
  have a := pauli_lf.1 h3
  --> a : An2 φ
  rw [← nr_sq, nr_lf] at h4
  --> h4 : nr φ ^ 2 = 1
  obtain ⟨c,hc,k⟩ : ∃ c : ℝ, (c=1 ∨ c= -1) ∧ q (φ+c • tr φ) (φ+c • tr φ) < ε*nr (φ+c • tr φ)^2 := by
    by_contra! k
    --> k : ∀ (c : ℝ), c = 1 ∨ c = -1 → ε * nr (φ + c • tr φ) ^ 2 ≤ q (φ + c • tr φ) (φ + c • tr φ)  ⊢ False
    have k1 := k 1 (.inl rfl); have k2 := k (-1) (.inr rfl)
    --> k1 : ε * nr (φ + 1 • tr φ) ^ 2 ≤ q (φ + 1 • tr φ) (φ + 1 • tr φ)
    --> k2 : ε * nr (φ + -1 • tr φ) ^ 2 ≤ q (φ + -1 • tr φ) (φ + -1 • tr φ)
    rw [q_ex t (test_tr t), q_tr t, nr_add_sq (by fun_prop) (by fun_prop), ip_smul', nr_smul, nr_tr, mul_pow, sq_abs, q_self, h4] at k1 k2
    --> k1 : ε * (1 + 2 * (1 * ip φ (tr φ)) + 1 ^ 2 * 1) ≤ SS.energy (lf φ) - SS.groundEnergy * 1 + 2 * 1 * q φ (tr φ) + 1 ^ 2 * (SS.energy (lf φ) - SS.groundEnergy * 1)
    --> k2 : ε * (1 + 2 * (-1 * ip φ (tr φ)) + (-1) ^ 2 * 1) ≤ SS.energy (lf φ) - SS.groundEnergy * 1 + 2 * -1 * q φ (tr φ) + (-1) ^ 2 * (SS.energy (lf φ) - SS.groundEnergy * 1)
    linarith
  have s : tr (φ+c • tr φ) = c • (φ+c • tr φ) := by ext p; /-> p : P  ⊢ tr (φ + c • tr φ) p = (c • (φ + c • tr φ)) p -/ rcases hc with rfl|rfl <;> simp [tr] <;> ring
  have t' : Test (φ+c • tr φ) := by fun_prop
  have a' : An2 (φ+c • tr φ) := by simpa using a.lin (ψ:=tr φ) ⟨a.2,a.1⟩ 1 c
  generalize φ+c • tr φ = χ at *
  --> χ : P → ℝ;  k : q χ χ < ε * nr χ ^ 2;  s : tr χ = c • χ;  t' : Test χ;  a' : An2 χ
  have p : 0<nr χ := (nr0 χ).lt_of_ne fun z => by rw [← z] at k; /-> k : q χ χ < ε * 0 ^ 2;  z : 0 = nr χ  ⊢ False -/ linarith [q0 t' a']
  refine ⟨(nr χ)⁻¹ • χ, by fun_prop, a'.sm _, by simp [nr_smul, abs_of_pos p, p.ne'], ?_, c, hc, ?_⟩
  --> ⊢ q ((nr χ)⁻¹ • χ) ((nr χ)⁻¹ • χ) ≤ ε
  · grw [q_sm, q_sm', k.le]; /-> ⊢ (nr χ)⁻¹ * ((nr χ)⁻¹ * (ε * nr χ ^ 2)) ≤ ε -/ exact le_of_eq (by field_simp)
  --> ⊢ tr ((nr χ)⁻¹ • χ) = c • (nr χ)⁻¹ • χ
  · rw [smul_comm, ← s]; /-> ⊢ tr ((nr χ)⁻¹ • χ) = (nr χ)⁻¹ • tr χ -/ rfl
lemma final (U : Up.Facts) : quantity ∈ Set.Icc 0 ((1-2.01e-15)^2) := by
  rw [quantity, groundValue_eq_liminf]
  --> ⊢ Filter.liminf (determinantWeight 4) (nearGround (molecule 8 4 nuclei)) ∈ Set.Icc 0 ((1 - 201e-17) ^ 2)
  refine liminf_mem (.of_forall fun f => Real.sSup_nonneg (by rintro _ ⟨_,_,_,rfl⟩; positivity)) fun h => ?_
  --> h : ∀ᶠ (x : Config 8 → ℝ) in nearGround (molecule 8 4 nuclei), ¬(fun t => determinantWeight 4 t ≤ (1 - 201e-17) ^ 2) x
  --> ⊢ False
  obtain ⟨δ,d0,h⟩ := eventually_nearGround.1 h
  --> δ : ℝ;  d0 : δ > 0
  --> h : ∀ (ψ : (Fin 8 → Space) → ℝ), (molecule 8 4 nuclei).IsState ψ → (molecule 8 4 nuclei).energy ψ ≤ (molecule 8 4 nuclei).groundEnergy + δ → ¬… ψ
  obtain ⟨ε,e0,k⟩ := quadb U
  --> ε : ℝ;  e0 : ε > 0
  --> k : ∀ (ψ : P → ℝ), Test ψ → An2 ψ → tr ψ = ψ → nr ψ = 1 → q ψ ψ ≤ ε → ∀ (v : C → ℝ), Test v → ip v (M ψ v) ≤ (1 - 201e-17) * nr v ^ 2
  obtain ⟨ψ,t,a,n,e,c,hc,s⟩ := ex_sym (lt_min d0 e0)
  --> ψ : P → ℝ;  t : Test ψ;  a : An2 ψ;  n : nr ψ = 1;  e : q ψ ψ ≤ min δ ε;  c : ℝ;  hc : c = 1 ∨ c = -1
  --> s : tr ψ = c • ψ
  obtain ⟨e1,e2⟩ := le_min_iff.1 e
  --> e1 : q ψ ψ ≤ δ;  e2 : q ψ ψ ≤ ε
  rw [q_self, n] at e1
  --> e1 : SS.energy (lf ψ) - SS.groundEnergy * 1 ^ 2 ≤ δ
  refine h (lf ψ) ⟨(test_lf t).1,(test_lf t).2,pauli_lf.2 a,by rw [← nr_sq, nr_lf, n, one_pow]⟩ (by linarith) (det_le (by norm_num) fun u v hu hv m => ?_)
  --> u v : C → ℝ;  hu : MemLp u 2 volume;  hv : MemLp v 2 volume;  m : nr u * nr v = 1
  --> ⊢ ip (tp u v) ψ ^ 2 ≤ (1 - 201e-17) ^ 2
  rcases hc with rfl|rfl
  --> s : tr ψ = 1 • ψ
  · rw [one_smul] at s
    --> s : tr ψ = ψ
    have := sym_bd t s (c:=1-2.01e-15) (by norm_num) (fun v hv => abs_le.2 ⟨by
      --> hv✝ : MemLp v✝ 2 volume;  m : nr u * nr v✝ = 1;  hv : Test v
      --> ⊢ -((1 - 201e-17) * nr v ^ 2) ≤ ip v (M ψ v)
      have := k ((-1:ℝ) • ψ) (by fun_prop) (a.sm _) (congrArg ((-1:ℝ) • ·) s) (by rw [nr_smul, n]; simp) (by rw [q_sm, q_sm']; linarith) v hv
      --> this : ip v (M (-1 • ψ) v) ≤ (1 - 201e-17) * nr v ^ 2
      rw [ip_M (by fun_prop) hv.decays₂ hv.decays₂, ip_smul', ← ip_M t hv.decays₂ hv.decays₂] at this
      --> this : -1 * ip v (M ψ v) ≤ (1 - 201e-17) * nr v ^ 2
      linarith, k ψ t a s n e2 v hv⟩) hu hv
    --> this : |ip (tp u v) ψ| ≤ (1 - 201e-17) * (nr u * nr v)
    grw [← sq_abs, this, m, mul_one]
  --> s : tr ψ = -1 • ψ
  · exact (anti_bd t s n hu hv m).trans (by norm_num)
end CH

theorem main : Facts → Claim (0.0) ∧ ¬Claim (0.999999999999995981) := fun h => by
  --> ⊢ Claim 0.0 ∧ ¬Claim 0.999999999999995981
  obtain ⟨a,b⟩ := CH.final h.Up
  --> a : 0 ≤ quantity;  b : quantity ≤ (1 - 201e-17) ^ 2
  unfold Claim; /-> ⊢ 0.0 ≤ quantity ∧ ¬0.999999999999995981 ≤ quantity -/ constructor <;> linarith
end
end
```
